# The capacitance of a cube: bounds proved in Lean

## Problem

I want a rigorous lower bound on the capacitance of a conducting cube of side 1 in empty space. The units are Gaussian, so a sphere's capacitance is its radius. The capacitance is the least value of ∫|∇φ|²/4π over potentials φ that are 1 on the cube and vanish far away. It is also the scattering length of a slow particle that bounces off a hard cube, and it sets the rate at which a cube absorbs diffusing particles. No closed form is known. The known value, from my own boundary-element calculation, is 0.6606781541.

## Result

The exact value is 0.660678154099567999156290145458399859553181766132592953444905461596392747892031… The proved lower and upper bounds agree to 130 decimal places. The bounds differ by 1.8e-131 of the upper one. The known value quoted above is only approximate.

## The claim in Lean 4

```lean
import Mathlib

open MeasureTheory

abbrev Space := EuclideanSpace ℝ (Fin 3)

/-- The conductor's height. -/
noncomputable def height : ℝ := 1

/-- The square of the gradient of `ψ` at `x`. -/
noncomputable def gradSq (ψ : Space → ℝ) (x : Space) : ℝ :=
  ∑ k, fderiv ℝ ψ x (EuclideanSpace.single k 1) ^ 2

/-- The conductor, a box with sides 1, 1 and `height`. -/
def solid : Set Space :=
  {x | |x 0| ≤ 1 / 2 ∧ |x 1| ≤ 1 / 2 ∧ |x 2| ≤ height / 2}

/-- Every potential that is 1 on the conductor and 0 far away has a field whose energy is at
least `bound / 2`. By Dirichlet's principle, this says that the capacitance is at least `bound`. -/
def Claim (bound : ℝ) : Prop :=
  ∀ φ : Space → ℝ, ContDiff ℝ (⊤ : ℕ∞) φ → HasCompactSupport φ → (∀ x ∈ solid, φ x = 1) →
    bound / 2 ≤ (∫ x, gradSq φ x) / (8 * Real.pi)
```

## Numerical facts

These assertions were checked in ball arithmetic. The proof assumes them, as the proposition `Facts` about exact real numbers, with their definitions in the namespace `Numerics`. A body of `...` stands for an array in the certificate.

```python
bits = 942
# Problem b = 0 is a trial potential, for the upper bound. Problem b = 1 is a trial flux, for the lower bound.
az = 0  # The z axis is of type az, and the x and y axes are of type 0.
lz = real(1 / 2)  # Half the height, for the lower bound.
ng = 2 + az
ns = 3 + 2 * az

# ---- Long integers, stored as bytes.
def size(i: Nat) -> Nat: ...
def byte(i: Nat) -> Nat: ...
def nlen(i: Nat) -> Nat: ...
mmax = size(1)
nmax = size(2)
@table(size(0))
def noff(i: Nat) -> Nat:
    return 0 if i == 0 else noff(i - 1) + nlen(i - 1)
@table(6000)
def two(e: Nat) -> Real:
    return real(2) ** e / real(2) ** 3000
@table(size(0))
def num(i: Nat) -> Real:
    return 0 if nlen(i) == 0 else sum(byte(noff(i) + t) * two(3000 + 8 * t) for t in range(nlen(i))) - two(2999 + 8 * nlen(i))
# This is x. It shortens the ball's midpoint, which makes later arithmetic faster.
def trim(x: Real, big: Real) -> Real:
    return x + big - big
def short(x: Real, e: Nat) -> Real:
    return trim(x, x * two(e))

# ---- Star networks on an interval. s = 0: outside. s = 1, 3: inside and even. s = 2, 4: inside and odd.
def sm(s: Nat) -> Nat: ...
def snum(s: Nat) -> Nat: ...
def sexp(s: Nat, t: Nat, l: Nat) -> Nat: ...
def sget(s: Nat, t: Nat, l: Nat) -> Real:
    return num(snum(s) + t * sm(s) + l) * two(sexp(s, t, l)) if l < sm(s) else 0
def ell(s: Nat) -> Real:
    return two(size(3)) if s == 0 else 1 / 2 if s < 3 else 1 / 2 if s == 3 else lz
@table(ns, mmax)
def rate(s: Nat, a: Nat) -> Real:
    return sget(s, 0, a)
@table(ns, mmax)
def sd(s: Nat, l: Nat) -> Real:
    return sget(s, 1, l)
@table(ns, mmax)
def sw(s: Nat, l: Nat) -> Real:
    return sget(s, 2, l)
@table(ns)
def smass(s: Nat) -> Real:
    return sget(s, 3, 0)
@table(ns, mmax)
def sz(s: Nat, a: Nat) -> Real:
    return rate(s, a) ** 2
@table(ns, mmax)
def sq(s: Nat, a: Nat) -> Real:
    return (1 if s % 2 == 1 else -1) * exp(-(2 * rate(s, a) * ell(s))) if a < sm(s) else 0
@table(ns, mmax)
def sF(s: Nat, a: Nat) -> Real:
    return rate(s, a) * (1 - sq(s, a)) / (1 + sq(s, a))
def sFd(s: Nat, a: Nat) -> Real:
    return ell(s) if rate(s, a) == 0 else ((1 - sq(s, a) ** 2) / (2 * rate(s, a)) + 2 * ell(s) * sq(s, a)) / (1 + sq(s, a)) ** 2
@table(ns, mmax)
def sc(s: Nat, a: Nat) -> Real:
    return prod(sz(s, a) + sd(s, l + 1) for l in range(sm(s) - 1)) / prod(1 if l == a else sz(s, a) - sz(s, l) for l in range(sm(s))) if a < sm(s) else 0
@table(ns, mmax)
def ss(s: Nat, l: Nat) -> Real:
    y = -sd(s, l)
    return prod(y - sz(s, a) for a in range(sm(s))) / prod(1 if a == l else y + sd(s, a) for a in range(sm(s))) if l < sm(s) else 0
@table(ns, mmax)
def scM(s: Nat, a: Nat) -> Real:
    return sc(s, a) * sum(sc(s, l) * (sFd(s, a) if l == a else (sF(s, a) - sF(s, l)) / (sz(s, a) - sz(s, l))) for l in range(sm(s))) if a < sm(s) else 0
@table(ns, mmax)
def scF(s: Nat, a: Nat) -> Real:
    return sc(s, a) * sF(s, a)
@table(ns, mmax)
def snu(s: Nat, l: Nat) -> Real:
    return (sum(scM(s, a) for a in range(sm(s))) if l == 0 else ss(s, l) * sum(scM(s, a) / (sz(s, a) + sd(s, l)) for a in range(sm(s)))) if l < sm(s) else 0
@table(ns)
def smt(s: Nat) -> Real:
    return sum(snu(s, l) for l in range(sm(s)))
def sga(s: Nat, l: Nat) -> Real:
    return ss(s, l) * (smt(s) - sum(0 if sz(s, a) == 0 else scF(s, a) / (sz(s, a) + sd(s, l)) for a in range(sm(s))))
@table(ns, mmax)
def tnu(s: Nat, l: Nat) -> Real:
    return trim(snu(s, l), two(sexp(s, 4, l)))
@table(ns, mmax)
def tss(s: Nat, l: Nat) -> Real:
    return trim(ss(s, l), two(sexp(s, 5, l)))
@table(ns, mmax)
def tsd(s: Nat, l: Nat) -> Real:
    return trim(sd(s, l), two(sexp(s, 6, l)))
# The exact mass and stiffness matrices, off and on their diagonals.
def offM(s: Nat, l: Nat, a: Nat) -> Real:
    return tnu(s, a) if l == 0 else tnu(s, l) if a == 0 else (tss(s, l) * tnu(s, a) - tss(s, a) * tnu(s, l)) / (tsd(s, l) - tsd(s, a))
def offK(s: Nat, l: Nat, a: Nat) -> Real:
    return tss(s, 0) * offM(s, l, a) if l == 0 or a == 0 else tsd(s, min(l, a)) * offM(s, min(l, a), max(l, a)) - tss(s, min(l, a)) * tnu(s, max(l, a))
@table(ns, mmax)
def onM(s: Nat, l: Nat) -> Real:
    return (snu(s, 0) if l == 0 else (ss(s, 0) * snu(s, l) + sga(s, l)) / sd(s, l) - sum(0 if a == l else offM(s, l, a) for a in range(sm(s)))) if l < sm(s) else 0
def onK(s: Nat, l: Nat) -> Real:
    return sga(s, 0) if l == 0 else sd(s, l) * onM(s, l) - ss(s, l) * snu(s, l)
@table(ns, mmax)
def tM(s: Nat, l: Nat) -> Real:
    return two(sexp(s, 7, l))
@table(ns, mmax)
def tK(s: Nat, l: Nat) -> Real:
    return two(sexp(s, 8, l))
assert all(0 < sm(s) and 0 < ell(s) and 0 < smass(s) and sd(s, 0) == 0 and (rate(s, 0) == 0 if s % 2 == 1 else 0 < rate(s, 0)) for s in range(ns))
assert all(rate(s, l) < rate(s, l + 1) and sd(s, l) < sd(s, l + 1) for s in range(ns) for l in range(sm(s) - 1))
assert all(0 < tM(s, l) and 0 < tK(s, l) and 0 < sw(s, l)
    and onM(s, l) + sum(0 if a == l else abs(offM(s, l, a)) * tM(s, a) for a in range(sm(s))) / tM(s, l) < (smass(s) if l == 0 else sw(s, l) / sd(s, l))
    and onK(s, l) + sum(0 if a == l else abs(offK(s, l, a)) * tK(s, a) for a in range(sm(s))) / tK(s, l) < sw(s, l)
    for s in range(ns) for l in range(sm(s)))

# ---- The edges of all the stars of one problem, sorted by frequency. The first ng have frequency 0.
def nn(b: Nat) -> Nat: ...
def kind(b: Nat, j: Nat) -> Nat: ...
def idx(b: Nat, j: Nat) -> Nat: ...
def pos(b: Nat, s: Nat, l: Nat) -> Nat: ...
@table(2, nmax)
def dl(b: Nat, j: Nat) -> Real:
    return sd(kind(b, j), idx(b, j))
@table(2, 2, nmax)
def wt(b: Nat, ax: Nat, j: Nat) -> Real:
    return sw(kind(b, j), idx(b, j)) if kind(b, j) == 0 or kind(b, j) == 1 + b + 2 * ax else 0
@table(2, 2, nmax)
def ct(b: Nat, ax: Nat, j: Nat) -> Real:
    return wt(b, ax, j) if b == 1 else 0 if dl(b, j) == 0 else wt(b, ax, j) / dl(b, j)
@table(2, 1 + az)
def mass(b: Nat, ax: Nat) -> Real:
    return smass(0) + smass(1 + b + 2 * ax)
@table(2, nmax)
def inn(b: Nat, j: Nat) -> Nat:
    return 1 if 0 < kind(b, j) and 0 < b + idx(b, j) else 0
assert all(ng <= nn(b) and all(kind(b, j) < ns and idx(b, j) < sm(kind(b, j)) and pos(b, kind(b, j), idx(b, j)) == j
    and (idx(b, j) == 0 and dl(b, j) == 0 if j < ng else 0 < idx(b, j) and 0 < dl(b, j)) and dl(b, j - 1) <= dl(b, j) for j in range(nn(b))) for b in range(2))
assert all((s != 0 and s % 2 == b) or (pos(b, s, l) < nn(b) and kind(b, pos(b, s, l)) == s and idx(b, pos(b, s, l)) == l)
    for b in range(2) for s in range(ns) for l in range(sm(s)))

# ---- The trial values on the planes of the faces. The proof needs to know nothing about how they are unpacked.
def node(b: Nat, t: Nat, j: Nat) -> Nat: ...
def shear(b: Nat, c: Nat, x: Nat) -> Nat: ...
def cell(b: Nat, c: Nat, x: Nat, y: Nat) -> Nat: ...
def tile(i: Nat, t: Nat) -> Nat: ...
def factor(t: Nat, i: Nat) -> Nat: ...
def chunk(t: Nat, i: Nat) -> Nat: ...
def ref(m: Nat, s: Nat, t: Nat) -> Real: ...
def lexp(b: Nat, ax: Nat, j: Nat) -> Nat: ...
def span(x: Nat) -> Nat: ...
@table(160, size(4))
def step(p: Nat, x: Nat) -> Real:
    return sqrt(p * p * (span(x) ** 2 - p * p) / (16 * real(p) * p - 4))
@table(160, size(4))
def gram(p: Nat, x: Nat) -> Real:
    return 1 / sqrt(span(x)) if p == 0 else 0 if span(x) <= p else ((x - (3 * span(x) - 1) / 2) * gram(p - 1, x) - step(p - 1, x) * gram(p - 2, x)) / step(p, x)
@table(size(5), 32)
def shape(i: Nat, x: Nat) -> Real:
    f = chunk(0, i)
    return trim(sum(num(factor(0, f) + p) * gram(p, factor(3, f) + 32 * chunk(1, i) + x) for p in range(factor(1, f))), two(factor(4, f))) * two(factor(2, f))
@table(2, nmax)
def scale1(b: Nat, j: Nat) -> Real:
    return short(two(size(6)) * sqrt((1 if b == 1 else dl(b, j)) / sw(kind(b, j), idx(b, j))), node(b, 5, j))
@table(2, 3, nmax)
def scale2(b: Nat, v: Nat, j: Nat) -> Real:
    return 0 if dl(b, j) == 0 else short(1 / sqrt(sw(kind(b, j), idx(b, j)) * (1 / sqrt(dl(b, j)) + (sw(2 + 2 * v, 0) / dl(b, j) if b == 1 and v <= az else 0))), node(b, 5, j))
@table(2, 2, nmax)
def stripe(b: Nat, ax: Nat, j: Nat) -> Real:
    return num(size(7 + b) + ax * nn(b) + j) * two(lexp(b, ax, j)) if j < nn(b) else 0
def tiled(b: Nat, m: Nat, j: Nat, k: Nat) -> Real:
    c = (m * 4 + node(b, 0, j)) * 4 + node(b, 0, k)
    x = node(b, 1, j if c % 16 == 0 else k)
    y = node(b, 1, k if c % 16 == 0 else j) + shear(b, c, x) - x - 30000
    t = cell(b, c, x // 32, y // 32)
    u = tile(t, 5) + x // 32 - tile(t, 1)
    v = tile(t, 6) + y // 32 - tile(t, 2)
    return 0 if t == 0 else (sum(shape(u + a * tile(t, 3), x % 32) * shape(v + a * tile(t, 4), y % 32) for a in range(tile(t, 0)))
        * scale1(b, k) * scale2(b, 2 if inn(b, j) * inn(b, k) == 1 else az - m, j))
def unpacked(b: Nat, m: Nat, j: Nat, k: Nat) -> Real:
    x = 0 if node(b, 0, j) == 4 or node(b, 0, k) == 4 else tiled(b, m, j, k)
    return x if b == 0 or node(b, 2, j) == 2 or node(b, 2, k) == 2 else x + (ref(m, node(b, 2, j), node(b, 2, k))
        + (0 if az == 0 else -(stripe(b, 0, j) + stripe(b, 0, k)) if m == 0 else stripe(b, 0, k) if m == 1 else stripe(b, 0, j)))
@table(2, 2, nmax)
def line(b: Nat, ax: Nat, j: Nat) -> Real:
    return 0 if b == 1 or j < ng else 1 if inn(b, j) == 1 else stripe(b, ax, j)
def ent(b: Nat, r: Nat, c: Nat, j: Nat, k: Nat) -> Real:
    return 0 if b == 0 and (k < ng or inn(b, j) * inn(b, k) == 1) else unpacked(b, r + 2 * c, j, k)
# The value at row j of an axis of type r and column k of an axis of type c, less line(b, c, k).
def X(b: Nat, r: Nat, c: Nat, j: Nat, k: Nat) -> Real:
    return ent(b, r, c, j, k) if k < j or (j == k and c <= r) else ent(b, c, r, k, j) + (line(b, r, j) - line(b, c, k))

# ---- Upper bounds on the triple sums with the kernel 1 / (dl(i) + dl(j) + dl(k)), by geometric series.
def col(b: Nat, t: Nat, K: Nat) -> Nat: ...
def blk(b: Nat, t: Nat, K: Nat, J: Nat) -> Nat: ...
def gplan(b: Nat, t: Nat, K: Nat, J: Nat) -> Nat: ...
@table(2, size(9), size(10))
def bd(b: Nat, K: Nat, J: Nat) -> Nat:
    return sum(blk(b, 0, K, I) for I in range(J))
@table(2, size(9), nmax)
def home(b: Nat, K: Nat, j: Nat) -> Nat:
    return 0 if j == 0 or nn(b) <= j else home(b, K, j - 1) + (1 if bd(b, K, home(b, K, j - 1) + 1) == j else 0)
def group(b: Nat, k: Nat) -> Nat:
    return 2 * (k // 16) + inn(b, k)
def top(b: Nat, K: Nat, J: Nat) -> Nat:
    return J + 1 if blk(b, 2, K, J) == 1 else J - blk(b, 1, K, J)
# Averaging the geometric series' partial sums with Chebyshev weights speeds it up for ratios up to theta(a).
def theta(a: Nat) -> Real: ...
@table(64, size(11), size(11))
def cheb(a: Nat, n: Nat, q: Nat) -> Real:
    return (0 if n < q else 1 if q == 0 else 2 / theta(a) if n < 2
        else 2 * cheb(a, n - 1, q) + 4 / theta(a) * cheb(a, n - 1, q - 1) - cheb(a, n - 2, q))
@table(64, size(11))
def peak(a: Nat, n: Nat) -> Real:
    return sum(cheb(a, n, q) for q in range(n + 1))
@table(64, size(11), size(11))
def gam(a: Nat, n: Nat, p: Nat) -> Real:
    return short(sum(cheb(a, n, p + q) for q in range(n + 1 - p)) / peak(a, n), size(13))
assert size(11) <= 256 and all(0 < theta(a) and all(0 < cheb(a, n, q) for n in range(size(11)) for q in range(n + 1)) for a in range(64))
assert all(bd(b, K, 1) == ng and bd(b, K, col(b, 0, K)) == nn(b) and all(0 < blk(b, 0, K, J) and 0 < J + blk(b, 3, K, J)
    and blk(b, 5, K, J) < size(11) and blk(b, 9, K, J) < 64
    and (blk(b, 9, K, J) == 0 or dl(b, bd(b, K, top(b, K, J)) - 1) <= theta(blk(b, 9, K, J)) * (dl(b, bd(b, K, J)) + dl(b, 16 * (K // 2))))
    and all(blk(b, 5, K, J) <= blk(b, 4, K, I) or I + blk(b, 3, K, I) <= J for I in range(top(b, K, J))) for J in range(col(b, 0, K)))
    for b in range(2) for K in range(2 * ((nn(b) + 15) // 16)))
@table(2, nmax, size(11))
def unit(b: Nat, i: Nat, p: Nat) -> Real:
    return two(node(b, 3, i)) ** p
@table(2, size(11), nmax)
def dp(b: Nat, p: Nat, i: Nat) -> Real:
    return trim(dl(b, i) ** p, unit(b, i, p) * two(node(b, 4, i)))
@table(2, nmax)
def dt(b: Nat, i: Nat) -> Real:
    return dp(b, 1, i)
# A channel is an axis type, or 1 + az for the outside alone.
def wout(b: Nat, i: Nat) -> Real:
    return 0 if inn(b, i) == 1 else sw(kind(b, i), idx(b, i))
@table(2, 2 + az, nmax)
def wch(b: Nat, ch: Nat, i: Nat) -> Real:
    return 0 if i < ng else wt(b, ch, i) if ch <= az else wout(b, i)
@table(2, 2 + az)
def wzero(b: Nat, ch: Nat) -> Real:
    return sum(wt(b, ch, i) if ch <= az else wout(b, i) for i in range(ng))
@table(2, 2, nmax, size(12))
def gpow(b: Nat, side: Nat, i: Nat, p: Nat) -> Real:
    return dl(b, i) ** p if side == 0 else 0 if dl(b, i) == 0 else (1 / dl(b, i)) ** (p + 1)
@table(2, 2, 2 + az, nmax // 8, size(12))
def gpart(b: Nat, side: Nat, ch: Nat, c: Nat, p: Nat) -> Real:
    return (sum(wch(b, ch, 8 * c + t) * gpow(b, 0, 8 * c + t, p) for t in range(8)) if side == 0
        else sum(wch(b, ch, nn(b) - 1 - (8 * c + t)) * gpow(b, 1, nn(b) - 1 - (8 * c + t), p) for t in range(8)))
@table(2, 2, 2 + az, nmax // 8 + 1, size(12))
def gmom(b: Nat, side: Nat, ch: Nat, c: Nat, p: Nat) -> Real:
    return 0 if c == 0 else gmom(b, side, ch, c - 1, p) + gpart(b, side, ch, c - 1, p)
def ghor(b: Nat, side: Nat, ch: Nat, c: Nat, y: Real, p: Nat, left: Nat) -> Real:
    return gmom(b, side, ch, c, p) if left == 0 else gmom(b, side, ch, c, p) - y * ghor(b, side, ch, c, y, p + 1, left - 1)
def below(K: Nat, w: Nat) -> Nat:
    return 2 * K - w
def above(b: Nat, K: Nat, w: Nat) -> Nat:
    return (nn(b) - 16 * K - 16) // 8 - w
def direct(b: Nat, ch: Nat, j: Nat, k: Nat) -> Real:
    K = k // 16
    w = gplan(b, 1, K, j // 16)
    z = trim(dl(b, j) + dl(b, k), two(col(b, 4, K) + 16 * gplan(b, 4, K, j // 16)))
    y = trim(1 / z, two(col(b, 5, K) + 16 * gplan(b, 4, K, j // 16)))
    lo = 8 * below(K, w)
    return (y * ((0 if j < ng else wzero(b, ch)) + ghor(b, 0, ch, below(K, w), y, 0, 2 * gplan(b, 2, K, j // 16)))
        + ghor(b, 1, ch, above(b, K, w), z, 0, 2 * gplan(b, 3, K, j // 16))
        + sum(wch(b, ch, lo + t) / (dl(b, lo + t) + z) for t in range(nn(b) - 8 * above(b, K, w) - lo)))
@table(size(12), size(12))
def binom(p: Nat, q: Nat) -> Real:
    return choose(p + q, p)

# Column k's share of the energy, for rows on an axis of type r and columns on an axis of type c.
def column(b: Nat, r: Nat, c: Nat, k: Nat) -> Real:
    K = k // 16
    B = group(b, k)
    nu = az - r - c
    @table(nn(b))
    def xr(j: Nat) -> Real:
        return 0 if wt(b, r, j) == 0 else X(b, r, c, j, k)
    def ex(j: Nat) -> Nat:
        return inn(b, j) * inn(b, k)
    @table(nn(b))
    def big(j: Nat) -> Nat:
        return 8 * blk(b, 6, B, home(b, B, j))
    @table(nn(b))
    def g(j: Nat) -> Real:
        return 0 if xr(j) == 0 else trim(wt(b, r, j) * xr(j), two(big(j)))
    @table(nn(b))
    def xs(i: Nat) -> Real:
        return 0 if nu == r or wt(b, nu, i) == 0 else X(b, nu, c, i, k)
    @table(nn(b))
    def f(i: Nat) -> Real:
        return 0 if i < ng and k < ng else g(i) if nu == r else 0 if xs(i) == 0 else trim(wt(b, nu, i) * xs(i), two(big(i)))
    @table(nn(b))
    def sort(i: Nat) -> Nat:
        return 2 if (xr(i) == 0 if nu == r else xs(i) == 0) else ex(i)
    def pair(e: Nat, p: Nat, i: Nat, end: Nat) -> Real:
        return ((f(i) * dp(b, p, i) + f(i + 1) * dp(b, p, i + 1) if sort(i) == e else f(i + 1) * dp(b, p, i + 1)) if i + 1 < end and sort(i + 1) == e
            else f(i) * dp(b, p, i) if sort(i) == e else 0)
    @table(col(b, 0, B))
    def gabs(J: Nat) -> Real:
        return sum(abs(g(bd(b, B, J) + t)) for t in range(blk(b, 0, B, J)))
    @table(col(b, 0, B))
    def fabs(I: Nat) -> Real:
        return gabs(I) if nu == r and ng <= k else sum(abs(f(bd(b, B, I) + t)) for t in range(blk(b, 0, B, I)))
    # Moments of the blocks. The first two bound the truncation error.
    @table(1 + inn(b, k), col(b, 0, B), col(b, 1, B) + 2)
    def mom(e: Nat, I: Nat, p: Nat) -> Real:
        i = bd(b, B, I)
        width = blk(b, 0, B, I)
        return ((fabs(I) * dl(b, bd(b, B, I + 1) - 1) * (1 if p == 0 else
            2 * (dl(b, bd(b, B, I + 1) - 1) / (dl(b, bd(b, B, I + blk(b, 3, B, I))) + dl(b, k))) ** blk(b, 4, B, I) if I + blk(b, 3, B, I) < col(b, 0, B) else 0) if e == 0 else 0) if p < 2
            else sum(pair(e, p - 2, i + 2 * t, i + width) for t in range((width + 1) // 2)) if p - 2 <= blk(b, 4, B, I) else 0)
    @table(1 + inn(b, k), col(b, 0, B) // 4, col(b, 1, B) + 2)
    def sum1(e: Nat, A: Nat, p: Nat) -> Real:
        return mom(e, 4 * A, p) + mom(e, 4 * A + 1, p) + mom(e, 4 * A + 2, p) + mom(e, 4 * A + 3, p)
    @table(1 + inn(b, k), col(b, 0, B) // 16, col(b, 1, B) + 2)
    def sum2(e: Nat, A: Nat, p: Nat) -> Real:
        return sum1(e, 4 * A, p) + sum1(e, 4 * A + 1, p) + sum1(e, 4 * A + 2, p) + sum1(e, 4 * A + 3, p)
    @table(1 + inn(b, k), col(b, 0, B) // 16 + 1, col(b, 1, B) + 2)
    def pre2(e: Nat, A: Nat, p: Nat) -> Real:
        return sum(sum2(e, t, p) for t in range(A))
    @table(1 + inn(b, k), col(b, 0, B) // 4 + 1, col(b, 1, B) + 2)
    def pre1(e: Nat, A: Nat, p: Nat) -> Real:
        return pre2(e, A // 4, p) + sum(sum1(e, 4 * (A // 4) + t, p) for t in range(A % 4))
    def pre(e: Nat, A: Nat, p: Nat) -> Real:
        return pre1(e, A // 4, p) + sum(mom(e, 4 * (A // 4) + t, p) for t in range(A % 4))
    def raw(e: Nat, J: Nat, p: Nat) -> Real:
        return pre(e, J, p + 2) + mom(e, J, p + 2) / 2 if blk(b, 2, B, J) == 1 else pre(e, top(b, B, J), p + 2)
    @table(1 + inn(b, k), col(b, 0, B), col(b, 1, B))
    def cf(e: Nat, J: Nat, p: Nat) -> Real:
        return 0 if blk(b, 5, B, J) < p else raw(e, J, p) if blk(b, 9, B, J) == 0 else gam(blk(b, 9, B, J), blk(b, 5, B, J), p) * raw(e, J, p)
    @table(1 + inn(b, k), col(b, 0, B), col(b, 1, B))
    def coef(e: Nat, J: Nat, p: Nat) -> Real:
        return 0 if blk(b, 5, B, J) < p else trim(cf(0, J, p) + cf(1, J, p) if e < inn(b, k) else cf(0, J, p), two(8 * blk(b, 10, B, J)) * unit(b, max(bd(b, B, J), k), p))
    def h1(e: Nat, J: Nat, P: Nat, y: Real, p: Nat, acc: Real) -> Real:
        return 0 if P < p else coef(e, J, p) - y * acc
    def h4(e: Nat, J: Nat, P: Nat, y: Real, p: Nat, acc: Real) -> Real:
        return 0 if P < p else h1(e, J, P, y, p, h1(e, J, P, y, p + 1, h1(e, J, P, y, p + 2 * 1, h1(e, J, P, y, p + 3 * 1, acc))))
    @table(col(b, 0, B), 4)
    def cut(J: Nat, p: Nat) -> Real:
        return two(8 * blk(b, 8, B, J)) * two(5998 - node(b, 3, max(bd(b, B, J + 1) - 1, k))) ** p
    def series(e: Nat, J: Nat, P: Nat, x: Real) -> Real:
        y = trim(x, cut(J, 0))
        y2 = trim(y * y, cut(J, 1))
        y3 = trim(y2 * y, cut(J, 2))
        y4 = trim(y3 * y, cut(J, 3))
        def k4(p: Nat, acc: Real) -> Real:
            return h4(e, J, P, y, p, acc) if P < p + 3 else coef(e, J, p) - y * coef(e, J, p + 1) + y2 * coef(e, J, p + 2) - y3 * coef(e, J, p + 3) + y4 * acc
        def k16(p: Nat, acc: Real) -> Real:
            return 0 if P < p else k4(p, k4(p + 4, k4(p + 2 * 4, k4(p + 3 * 4, acc))))
        def k64(p: Nat, acc: Real) -> Real:
            return 0 if P < p else k16(p, k16(p + 16, k16(p + 2 * 16, k16(p + 3 * 16, acc))))
        def k256(p: Nat, acc: Real) -> Real:
            return 0 if P < p else k64(p, k64(p + 64, k64(p + 2 * 64, k64(p + 3 * 64, acc))))
        return k256(0, 0)
    def distant(e: Nat, J: Nat, P: Nat, y: Real) -> Real:
        return y * (h4(e, J, P, y, 0, 0) if P < 4 else series(e, J, P, y))
    def field(J: Nat, j: Nat) -> Real:
        z = trim(dt(b, j) + dl(b, k), two(8 * blk(b, 7, B, J)))
        P = blk(b, 5, B, J)
        far = coef(ex(j), J, 0) / z if P == 0 else distant(ex(j), J, P, 1 / z)
        lo = bd(b, B, top(b, B, J))
        return far if blk(b, 2, B, J) == 1 else (far + sum(0 if sort(lo + t) == 2 or ex(lo + t) * ex(j) == 1 else f(lo + t) / (dt(b, lo + t) + z) for t in range(j - lo))
            + (0 if ex(j) * ex(j) == 1 else f(j) / (dt(b, j) + z)) / 2)
    cross = sum(0 if J == 0 else
        sum(0 if xr(bd(b, B, J) + t) == 0 else g(bd(b, B, J) + t) * field(J, bd(b, B, J) + t) for t in range(blk(b, 0, B, J))) for J in range(col(b, 0, B)))
    error = sum(0 if J == 0 else gabs(J) / (dl(b, bd(b, B, J)) + dl(b, k)) ** 2 * (pre(0, top(b, B, J), 1) + pre(0, top(b, B, J), 0) *
        ((dl(b, bd(b, B, top(b, B, J)) - 1) / (dl(b, bd(b, B, J)) + dl(b, k))) ** blk(b, 5, B, J) if blk(b, 9, B, J) == 0 else 1 / peak(blk(b, 9, B, J), blk(b, 5, B, J))))
        for J in range(col(b, 0, B)))
    # The diagonal terms need the kernel's sum against the weights.
    def chan(e: Nat) -> Nat:
        return 1 + az if e == 1 else nu
    wide = col(b, 2, K)
    deg = 2 * col(b, 3, K)
    start = 8 * below(K, wide)
    count = nn(b) - 8 * above(b, K, wide) - start
    @table(count)
    def ya(t: Nat) -> Real:
        return 1 / (dl(b, start + t) + dl(b, k))
    @table(7, count)
    def yb(p: Nat, t: Nat) -> Real:
        return ya(t) ** (p + 1)
    @table(1 + inn(b, k), deg // 7 + 1, count)
    def yc(e: Nat, p: Nat, t: Nat) -> Real:
        return 0 if wch(b, chan(e), start + t) == 0 else wch(b, chan(e), start + t) * yb(6, t) ** p
    @table(deg + 1)
    def down(p: Nat) -> Real:
        return (1 / dl(b, k)) ** (p + 1)
    @table(deg + 1)
    def up(p: Nat) -> Real:
        return (-dl(b, k)) ** p
    @table(1 + inn(b, k), deg + 1)
    def lows(e: Nat, q: Nat) -> Real:
        return (gmom(b, 0, chan(e), below(K, wide), q) + (wzero(b, chan(e)) if q == 0 else 0)) * (-(1 / dl(b, k))) ** q
    # One polynomial in -dl(j) bounds it for every row j.
    @table(1 + inn(b, k), deg + 1)
    def mid(e: Nat, p: Nat) -> Real:
        return (down(p) * sum(binom(p, q) * lows(e, q) for q in range(deg + 1 - p))
            + sum(binom(p, q) * up(q) * gmom(b, 1, chan(e), above(b, K, wide), p + q) for q in range(deg + 1 - p))
            + sum(yc(e, p // 7, t) * yb(p % 7, t) for t in range(count)))
    @table(1 + inn(b, k))
    def most(e: Nat) -> Real:
        return sum(abs(mid(e, p) * up(p)) for p in range(deg + 1))
    def order(J: Nat) -> Nat:
        return min(min(gplan(b, 0, K, J) - 1, 63), deg)
    @table(1 + inn(b, k), K + 1)
    def rest(e: Nat, J: Nat) -> Real:
        return mass(b, nu) + most(e) * (dl(b, min(16 * J + 15, k)) / dl(b, k)) ** (order(J) + 1)
    def m1(e: Nat, P: Nat, y: Real, p: Nat, acc: Real) -> Real:
        return 0 if P < p else mid(e, p) - y * acc
    def m4(e: Nat, P: Nat, y: Real, p: Nat, acc: Real) -> Real:
        return 0 if P < p else m1(e, P, y, p, m1(e, P, y, p + 1, m1(e, P, y, p + 2 * 1, m1(e, P, y, p + 3 * 1, acc))))
    def m16(e: Nat, P: Nat, y: Real, p: Nat, acc: Real) -> Real:
        return 0 if P < p else m4(e, P, y, p, m4(e, P, y, p + 4, m4(e, P, y, p + 2 * 4, m4(e, P, y, p + 3 * 4, acc))))
    def m64(e: Nat, P: Nat, y: Real, p: Nat, acc: Real) -> Real:
        return 0 if P < p else m16(e, P, y, p, m16(e, P, y, p + 16, m16(e, P, y, p + 2 * 16, m16(e, P, y, p + 3 * 16, acc))))
    def green(j: Nat) -> Real:
        P = order(j // 16)
        return (mass(b, nu) if k < ng else mass(b, nu) + direct(b, chan(ex(j)), j, k) if j < ng or gplan(b, 0, K, j // 16) == 0
            else rest(ex(j), j // 16) + (m4(ex(j), P, dl(b, j), 0, 0) if P < 4 else m64(ex(j), P, dl(b, j), 0, 0)))
    diagonal = sum(0 if wt(b, r, j) == 0 else green(j) * ((g(j) * xr(j) if j < k else g(j) * xr(j) / 2) if b == 1 else
        g(j) * xr(j) + (xr(j) + (line(b, c, k) - line(b, r, j))) ** 2 * ct(b, r, j) * dl(b, k) if j < k else g(j) * xr(j)) for j in range(k + 1))
    return diagonal + 2 * ((cross if b == 1 else -cross) + error)
@table(2, 1 + 2 * az, nmax)
def share(b: Nat, m: Nat, k: Nat) -> Real:
    return 0 if nn(b) <= k or ct(b, m // 2, k) == 0 else ct(b, m // 2, k) * column(b, m % 2, m // 2, k)
def bulk(b: Nat) -> Real:
    return 2 * sum(share(b, 0, k) + share(b, az, k) + share(b, 2 * az, k) for k in range(nn(b)))

# ---- The upper bound: the trial potential's energy.
def edge(ax: Nat) -> Real:
    return sum(wt(0, ax, j) * (line(0, ax, j) - 1) ** 2 for j in range(nn(0)))
upper = 2 * (bulk(0) + show(2 * mass(0, 0) * mass(0, az) * edge(0) + mass(0, 0) * mass(0, 0) * edge(az))) / pi

# ---- The lower bound: the trial flux's energy. Triples with two zero frequencies are summed one by one.
def source(i: Nat, j: Nat, k: Nat) -> Real:
    return X(1, 0, az, j, k) + X(1, 0, az, i, k) + X(1, 0, 0, i, j)
def charge(i: Nat, j: Nat, k: Nat) -> Real:
    return wt(1, 0, i) * wt(1, 0, j) * wt(1, az, k) * source(i, j, k) ** 2
def single(i: Nat, j: Nat, k: Nat) -> Real:
    return 0 if inn(1, i) == 1 and inn(1, j) == 1 and inn(1, k) == 1 else charge(i, j, k) / (dl(1, i) + dl(1, j) + dl(1, k))
flux = show(bulk(1)) + show(sum(0 if a < ng else sum(single(a, i, j) + single(i, a, j) + single(i, j, a) for i in range(ng) for j in range(ng)) for a in range(nn(1))))
assert pos(1, 0, 0) == 0 and pos(1, 2, 0) == 1 and pos(1, 2 + 2 * az, 0) == 1 + az and source(1, 1, 1 + az) == 6
assert all(i + j + k == 0 or (inn(1, i) == 1 and inn(1, j) == 1 and inn(1, k) == 1) or charge(i, j, k) == 0 for i in range(ng) for j in range(ng) for k in range(ng))
# The flux ends on a distant cloud of charge, which Hardy's inequality controls.
cloud = 11 * (ell(0) + 1 / 2 + lz) ** 2 * (8 * charge(0, 0, 0))
# For a plate, the flux starts in a very thin slab, where Poincare's inequality controls it.
plate = 0
slab = 0 if plate == 0 else 4 * lz ** 2 * (8 * sum(0 if inn(1, k) != 1 or wt(1, az, k) == 0 else
    sum(charge(i, j, k) if inn(1, i) == 1 and inn(1, j) == 1 else 0 for j in range(nn(1))) for i in range(nn(1)) for k in range(nn(1))))
root = sqrt(8 * flux) + show(sqrt(cloud)) + show(sqrt(slab))
assert 0 < root
assert show(upper) < 0.660678154099567999156290…(135 characters)
assert 0.660678154099567999156290…(135 characters) <= show(48 ** 2 / (4 * pi * root ** 2))
```

The certificate's arrays, by value or by size: sm = [8584, 3544, 3553]; snum = [0, 25753, 36386]; sexp: 3 × 9 × 8584; kind: 2 × 12137; idx: 2 × 12137; pos: 2 × 3 × 8584; node: 2 × 6 × 12137; shear: 2 × 16 × 4911; cell: 2 × 16 × 154 × 154; lexp: 2 × 2 × 12137; col: 2 × 6 × 1518; blk: 2 × 11 × 1518 × 502; gplan: 2 × 5 × 759 × 759; nn = [12128, 12137]; nlen: 1795523; byte: 14540849; tile: 792 × 7; factor: 5 × 24136; chunk: 2 × 220976; span: 1024; size = [1795523, 8584, 12137, 3959, 1024, 220976, 2767, 47046, 754543, 1518, 502, 128, 95, 3314]; ref = [[[2.0, -1.0], [-1.0, 2.0]]]; theta: 64.

The calls to `show` printed:

```text
[2.434617449841507653380359e-145 +/- 1.98e-170]
[11.16147499113613922331134 +/- 4.11e-24]
[23.52759662871797645695549 +/- 2.82e-24]
0
[4.824274544324096710642203e-139 +/- 1.09e-164]
[0.6606781540995679991562901 +/- 4.55e-26]
[0.6606781540995679991562901 +/- 4.55e-26]
```

## Proof

Comments that start with `-->` or `/->` are Lean's own output: what is new in the first goal and its hypotheses before the next tactic, apart from very long entries. In them, … is a subterm that hasn't changed since that goal or hypothesis was last shown.

```lean
/-! # Star networks: Galerkin spaces of exponentials on an interval -/
noncomputable section
namespace Cap
open Finset Filter Topology
open scoped ContDiff

def bf (m : ℕ) (M : ℕ → ℕ → ℝ) (u v : ℕ → ℝ) : ℝ := ∑ a ∈ range m, ∑ b ∈ range m, u a * v b * M a b

lemma bf_symm {m M} (h : ∀ a b, M a b = M b a) (u v) : bf m M u v = bf m M v u := by
  unfold bf; rw [sum_comm]
  --> ⊢ ∑ y ∈ range m, ∑ x ∈ range m, u x * v y * M x y = ∑ a ∈ range m, ∑ b ∈ range m, v a * u b * M a b
  exact sum_congr rfl fun a _ => sum_congr rfl fun b _ => by rw [h]; /-> a : ℕ;  x✝¹ : a ∈ range m;  b : ℕ;  x✝ : b ∈ range m  ⊢ u b * v a * M a b = v a * u b * M a b -/ ring

lemma bf_sum (m M u) (N : ℕ → ℕ → ℝ) :
    bf m M u (fun a => ∑ l ∈ range m, N l a) = ∑ l ∈ range m, bf m M u (N l) := by
  simp only [bf, mul_sum, sum_mul]
  --> ⊢ ∑ x ∈ range m, ∑ x_1 ∈ range m, ∑ i ∈ range m, u x * N i x_1 * M x x_1 = ∑ l ∈ range m, ∑ a ∈ range m, ∑ b ∈ range m, u a * N l b * M a b
  exact (sum_congr rfl fun _ _ => sum_comm).trans sum_comm

lemma sum_split {m l : ℕ} (h : l < m) (f : ℕ → ℝ) :
    ∑ a ∈ range m, f a = f l + ∑ a ∈ range m, if a = l then 0 else f a := by
  rw [← add_sum_erase _ _ (mem_range.2 h), sum_ite, filter_ne']; /-> ⊢ f l + ∑ x ∈ (range m).erase l, f x = f l + (∑ x ∈ range m with x = l, 0 + ∑ x ∈ (range m).erase l, f x) -/ simp

/-- Strict weighted diagonal dominance. -/
def DD (m : ℕ) (A : ℕ → ℕ → ℝ) (t w : ℕ → ℝ) : Prop :=
  ∀ l ∈ range m, A l l + (∑ a ∈ range m, if a = l then 0 else |A l a| * t a) / t l < w l

lemma DD.le {m A t w} (h : DD m A t w) (hs : ∀ a b, A a b = A b a) (ht : ∀ l < m, 0 < t l) (v) :
    bf m A v v ≤ ∑ l ∈ range m, w l * v l ^ 2 := by
  let B : ℕ → ℕ → ℝ := fun l a => (if a = l then A l l else |A l a| * t a / t l) * v l ^ 2
  have h1 : bf m A v v ≤ ∑ l ∈ range m, ∑ a ∈ range m, (B l a + B a l) / 2 := by
    refine sum_le_sum fun l hl => sum_le_sum fun a ha => ?_
    --> l : ℕ;  hl : l ∈ range m;  a : ℕ;  ha : a ∈ range m  ⊢ v l * v a * A l a ≤ (B l a + B a l) / 2
    have := ht l (mem_range.1 hl); have := ht a (mem_range.1 ha)
    --> this✝ : 0 < t l;  this : 0 < t a
    by_cases e : a = l
    --> e : a = l
    · simp [B, e]; /-> ⊢ v l * v l * A l l ≤ A l l * v l ^ 2 -/ linarith
    --> e : ¬a = l
    · simp only [B, e, Ne.symm e, if_false, hs a l]
      --> ⊢ v l * v a * A l a ≤ (|A l a| * t a / t l * v l ^ 2 + |A l a| * t l / t a * v a ^ 2) / 2
      refine (le_abs_self _).trans ?_
      --> ⊢ |v l * v a * A l a| ≤ (|A l a| * t a / t l * v l ^ 2 + |A l a| * t l / t a * v a ^ 2) / 2
      rw [abs_mul, abs_mul, ← sq_abs (v l), ← sq_abs (v a), ← sub_nonneg]
      --> ⊢ 0 ≤ (|A l a| * t a / t l * |v l| ^ 2 + |A l a| * t l / t a * |v a| ^ 2) / 2 - |v l| * |v a| * |A l a|
      have : 0 ≤ |A l a| * (t a * |v l| - t l * |v a|) ^ 2 / (2 * t l * t a) := by positivity
      refine this.trans_eq ?_; field_simp; /-> ⊢ |A l a| * (t a * |v l| - t l * |v a|) ^ 2 = |A l a| * (t a ^ 2 * |v l| ^ 2 + t l ^ 2 * |v a| ^ 2 - t a * |v l| * t l * |v a| * 2) -/ ring
  simp only [← sum_div, sum_add_distrib] at h1
  --> h1 : bf m A v v ≤ (∑ x ∈ range m, ∑ x_1 ∈ range m, B x x_1 + ∑ x ∈ range m, ∑ x_1 ∈ range m, B x_1 x) / 2
  rw [sum_comm (f := fun l a => B a l), add_self_div_two] at h1
  --> h1 : bf m A v v ≤ ∑ x ∈ range m, ∑ x_1 ∈ range m, B x x_1
  refine h1.trans (sum_le_sum fun l hl => ?_)
  --> l : ℕ;  hl : l ∈ range m  ⊢ ∑ x ∈ range m, B l x ≤ w l * v l ^ 2
  simp only [B, ← sum_mul]
  --> ⊢ (∑ i ∈ range m, if i = l then A l l else |A l i| * t i / t l) * v l ^ 2 ≤ w l * v l ^ 2
  refine mul_le_mul_of_nonneg_right (le_of_eq_of_le ?_ (h l hl).le) (sq_nonneg _)
  --> ⊢ … = A l l + (∑ a ∈ range m, if a = l then 0 else |A l a| * t a) / t l
  rw [sum_split (mem_range.1 hl), if_pos rfl, sum_div]
  --> ⊢ (A l l + ∑ a ∈ range m, if a = l then 0 else if a = l then A l l else |A l a| * t a / t l) = A l l + ∑ i ∈ range m, (if i = l then 0 else |A l i| * t i) / t l
  congr 1; refine sum_congr rfl fun a _ => ?_; /-> a : ℕ;  x✝ : a ∈ range m  ⊢ (if a = l then 0 else …) = (if a = l then 0 else |A l a| * t a) / t l -/ split_ifs <;> simp

lemma DD.eventually {m A t w} (h : DD m A t w) {B : ℕ → ℕ → ℕ → ℝ}
    (hB : ∀ a b, Tendsto (fun k => B k a b) atTop (𝓝 (A a b))) : ∀ᶠ k in atTop, DD m (B k) t w := by
  refine (eventually_all_finset _).2 fun l hl => Tendsto.eventually_lt_const (h l hl) ?_
  --> l : ℕ;  hl : l ∈ range m
  --> ⊢ Tendsto (fun x => B x l l + (∑ a ∈ range m, if a = l then 0 else |B x l a| * t a) / t l) atTop (𝓝 (A l l + (∑ a ∈ range m, if a = l then 0 else |A l a| * t a) / t l))
  refine (hB l l).add (Tendsto.div_const (tendsto_finsetSum _ fun a _ => ?_) _)
  --> a : ℕ;  x✝ : a ∈ range m
  --> ⊢ Tendsto (fun x => if a = l then 0 else |B x l a| * t a) atTop (𝓝 (if a = l then 0 else |A l a| * t a))
  split_ifs
  --> h✝ : a = l  ⊢ Tendsto (fun x => 0) atTop (𝓝 0)
  exacts [tendsto_const_nhds, (hB l a).abs.mul_const _]

lemma prod_skip (m a : ℕ) (f : ℕ → ℝ) :
    ∏ l ∈ range m, (if l = a then 1 else f l) = ∏ l ∈ (range m).erase a, f l := by
  rw [prod_ite, filter_ne']; /-> ⊢ (∏ x ∈ range m with x = a, 1) * ∏ x ∈ (range m).erase a, f x = ∏ l ∈ (range m).erase a, f l -/ simp

lemma lagr {m : ℕ} {z : ℕ → ℝ} (hz : Set.InjOn z (range m)) (s : Finset ℕ) (d : ℕ → ℝ) (h : #s < m) :
    ∑ a ∈ range m, (∏ l ∈ s, (z a + d l)) / ∏ l ∈ (range m).erase a, (z a - z l) =
      if #s = m - 1 then 1 else 0 := by
  have := Lagrange.coeff_eq_sum hz (P := Lagrange.nodal s fun l => -d l)
    (by rw [Lagrange.degree_nodal]; /-> ⊢ ↑(#s) < ↑(#(range m)) -/ simpa using h)
  --> this : (Lagrange.nodal s fun l => -d l).coeff (#(range m) - 1) = ∑ i ∈ range m, Polynomial.eval (z i) (Lagrange.nodal s fun l => -d l) / ∏ j ∈ (range m).erase i, (z i - z j)
  simp only [Lagrange.eval_nodal, sub_neg_eq_add, card_range] at this
  --> this : … (m - 1) = ∑ x ∈ range m, (∏ x_1 ∈ s, (z x + d x_1)) / ∏ j ∈ (range m).erase x, (z x - z j)
  rw [← this]
  --> ⊢ (Lagrange.nodal s fun l => -d l).coeff (m - 1) = if #s = m - 1 then 1 else 0
  split_ifs with e
  --> e : #s = m - 1  ⊢ (Lagrange.nodal s fun l => -d l).coeff (m - 1) = 1
  · rw [← e, ← Lagrange.natDegree_nodal (v := fun l => -d l)]; /-> ⊢ (Lagrange.nodal s fun l => -d l).coeff (Lagrange.nodal s fun l => -d l).natDegree = 1 -/ exact Lagrange.nodal_monic
  --> e : ¬#s = m - 1  ⊢ (Lagrange.nodal s fun l => -d l).coeff (m - 1) = 0
  · apply Polynomial.coeff_eq_zero_of_natDegree_lt; rw [Lagrange.natDegree_nodal]; /-> ⊢ #s < m - 1 -/ omega

lemma partialFrac {m : ℕ} {y : ℕ → ℝ} (hy : Set.InjOn y (range m)) (z : ℕ → ℝ) {a} (ha : a ∈ range m)
    (h : ∀ l ∈ range m, z a ≠ y l) :
    ∑ l ∈ range m, (∏ b ∈ range m, (y l - z b)) / (∏ b ∈ (range m).erase l, (y l - y b)) / (z a - y l) = -1 := by
  have hd : (Lagrange.nodal (range m) z - Lagrange.nodal (range m) y).degree < #(range m) := by
    rw [← Lagrange.degree_nodal (v := z)]
    --> ⊢ (Lagrange.nodal (range m) z - Lagrange.nodal (range m) y).degree < (Lagrange.nodal (range m) z).degree
    exact Polynomial.degree_sub_lt_left (by simp only [Lagrange.degree_nodal]) Lagrange.nodal_ne_zero
      (Lagrange.nodal_monic.trans Lagrange.nodal_monic.symm)
  have := congrArg (Polynomial.eval (z a)) (Lagrange.eq_interpolate hy hd)
  --> this : Polynomial.eval (z a) (Lagrange.nodal (range m) z - Lagrange.nodal (range m) y) = Polynomial.eval (z a) ((Lagrange.interpolate (range m) y) fun i => Polynomial.eval (y i) (Lagrange.nodal (range m) z - Lagrange.nodal (range m) y))
  rw [Lagrange.eval_interpolate_not_at_node _ h, Polynomial.eval_sub, Lagrange.eval_nodal_at_node ha,
    zero_sub, ← mul_neg_one] at this
  --> this : Polynomial.eval (z a) (Lagrange.nodal (range m) y) * -1 = Polynomial.eval (z a) (Lagrange.nodal (range m) y) * ∑ i ∈ range m, Lagrange.nodalWeight (range m) y i * (z a - y i)⁻¹ * …
  rw [mul_left_cancel₀ (Lagrange.eval_nodal_not_at_node h) this]
  --> ⊢ … = ∑ i ∈ range m, Lagrange.nodalWeight (range m) y i * (z a - y i)⁻¹ * Polynomial.eval (y i) (Lagrange.nodal (range m) z - Lagrange.nodal (range m) y)
  refine sum_congr rfl fun l hl => ?_
  --> l : ℕ;  hl : l ∈ range m
  --> ⊢ … = Lagrange.nodalWeight (range m) y l * (z a - y l)⁻¹ * Polynomial.eval (y l) …
  rw [Polynomial.eval_sub, Lagrange.eval_nodal_at_node hl, Lagrange.eval_nodal, Lagrange.nodalWeight, prod_inv_distrib]
  --> ⊢ … = (∏ x ∈ (range m).erase l, (y l - y x))⁻¹ * (z a - y l)⁻¹ * (∏ i ∈ range m, (y l - z i) - 0)
  ring

/-- The numbers that the checker computes for one star. -/
structure StarData (m : ℕ) (z δ F Fd W tM tK : ℕ → ℝ) (w0 : ℝ) where
  (c σ cM ν ga onM : ℕ → ℝ)
  (offM offK : ℕ → ℕ → ℝ)
  hc : ∀ a < m, c a = (∏ l ∈ range (m - 1), (z a + δ (l + 1))) / ∏ l ∈ range m, if l = a then 1 else z a - z l
  hσ : ∀ l < m, σ l = (∏ a ∈ range m, (-δ l - z a)) / ∏ a ∈ range m, if a = l then 1 else -δ l + δ a
  hcM : ∀ a < m, cM a = c a * ∑ l ∈ range m, c l * if l = a then Fd a else (F a - F l) / (z a - z l)
  hν : ∀ l < m, ν l = if l = 0 then ∑ a ∈ range m, cM a else σ l * ∑ a ∈ range m, cM a / (z a + δ l)
  hga : ∀ l, ga l = σ l * (∑ a ∈ range m, ν a - ∑ a ∈ range m, if z a = 0 then 0 else c a * F a / (z a + δ l))
  hoffM : ∀ l a, offM l a = if l = 0 then ν a else if a = 0 then ν l else (σ l * ν a - σ a * ν l) / (δ l - δ a)
  hoffK : ∀ l a, offK l a = if l = 0 ∨ a = 0 then σ 0 * offM l a else
    δ (min l a) * offM (min l a) (max l a) - σ (min l a) * ν (max l a)
  honM : ∀ l < m, onM l = if l = 0 then ν 0 else
    (σ 0 * ν l + ga l) / δ l - ∑ a ∈ range m, if a = l then 0 else offM l a
  M : ∀ l < m, onM l + (∑ a ∈ range m, if a = l then 0 else |offM l a| * tM a) / tM l < if l = 0 then w0 else W l / δ l
  K : ∀ l < m, (if l = 0 then ga 0 else δ l * onM l - σ l * ν l) +
    (∑ a ∈ range m, if a = l then 0 else |offK l a| * tK a) / tK l < W l

lemma star_algebra {m z δ F Fd W tM tK w0} (D : StarData m z δ F Fd W tM tK w0) (hm : 0 < m)
    (hz : Set.InjOn z (range m)) (hδ : Set.InjOn δ (range m)) (z0 : ∀ a, 0 ≤ z a) (δ0 : δ 0 = 0)
    (δp : ∀ l < m, l ≠ 0 → 0 < δ l) (F0 : ∀ a, z a = 0 → F a = 0) {M K : ℕ → ℕ → ℝ}
    (sM : ∀ a b, M a b = M b a) (sK : ∀ a b, K a b = K b a)
    (hG : ∀ a < m, ∀ b < m, K a b + z a * M a b = F a) (hd : ∀ a < m, M a a = Fd a) :
    ∃ N E : ℕ → ℕ → ℝ, (∀ l, l ≠ 0 → E l = N l) ∧ (∀ a, E 0 a = ∑ l ∈ range m, N l a) ∧
      (∀ l < m, ∑ a ∈ range m, E l a = if l = 0 then 1 else 0) ∧ (z 0 = 0 → ∀ a < m, z a * E 0 a = 0) ∧
      DD m (fun l a => bf m M (N l) (N a)) tM (fun l => if l = 0 then w0 else W l / δ l) ∧
      DD m (fun l a => bf m K (E l) (E a)) tK W := by
  obtain ⟨c, σ, cM, ν, ga, onM, offM, offK, hc, hσ, hcM, hν, hga, hoffM, hoffK, honM, dM, dK⟩ := D
  --> c σ cM ν ga onM : ℕ → ℝ;  offM offK : ℕ → ℕ → ℝ
  --> hc : ∀ a < m, c a = (∏ l ∈ range (m - 1), (z a + δ (l + 1))) / ∏ l ∈ range m, if l = a then 1 else z a - z l
  --> hσ : ∀ l < m, σ l = (∏ a ∈ range m, (-δ l - z a)) / ∏ a ∈ range m, if a = l then 1 else -δ l + δ a
  --> hcM : ∀ a < m, cM a = c a * ∑ l ∈ range m, c l * if l = a then Fd a else (F a - F l) / (z a - z l)
  --> hν : ∀ l < m, ν l = if l = 0 then ∑ a ∈ range m, cM a else σ l * ∑ a ∈ range m, cM a / (z a + δ l)
  --> hga : ∀ (l : ℕ), ga l = σ l * (∑ a ∈ range m, ν a - ∑ a ∈ range m, if z a = 0 then 0 else c a * F a / (z a + δ l))
  --> hoffM : ∀ (l a : ℕ), offM l a = if l = 0 then ν a else if a = 0 then ν l else (σ l * ν a - σ a * ν l) / (δ l - δ a)
  --> hoffK : ∀ (l a : ℕ), offK l a = if l = 0 ∨ a = 0 then σ 0 * offM l a else δ (min l a) * offM (min l a) (max l a) - σ (min l a) * ν (max l a)
  --> honM : ∀ l < m, onM l = if l = 0 then ν 0 else (σ 0 * ν l + ga l) / δ l - ∑ a ∈ range m, if a = l then 0 else offM l a
  --> dM : ∀ l < m, onM l + (∑ a ∈ range m, if a = l then 0 else |offM l a| * tM a) / tM l < if l = 0 then w0 else W l / δ l
  --> dK : ∀ l < m, (if l = 0 then ga 0 else δ l * onM l - σ l * ν l) + (∑ a ∈ range m, if a = l then 0 else |offK l a| * tK a) / tK l < W l
  simp only [prod_skip] at hc hσ
  --> hc : ∀ a < m, c a = (∏ l ∈ range (m - 1), (z a + δ (l + 1))) / ∏ l ∈ (range m).erase a, (z a - z l)
  --> hσ : ∀ l < m, σ l = (∏ a ∈ range m, (-δ l - z a)) / ∏ l_1 ∈ (range m).erase l, (-δ l + δ l_1)
  obtain ⟨N, N0, Nl⟩ : ∃ N : ℕ → ℕ → ℝ, N 0 = c ∧ ∀ l, l ≠ 0 → ∀ a, N l a = σ l * (c a / (z a + δ l)) :=
    ⟨fun l a => if l = 0 then c a else σ l * (c a / (z a + δ l)), by simp, by simp +contextual⟩
  obtain ⟨E, E0, El⟩ : ∃ E : ℕ → ℕ → ℝ, (E 0 = fun a => ∑ l ∈ range m, N l a) ∧ ∀ l, l ≠ 0 → E l = N l :=
    ⟨fun l => if l = 0 then _ else N l, if_pos rfl, by simp +contextual⟩
  have pos : ∀ l < m, l ≠ 0 → ∀ a, z a + δ l ≠ 0 := fun l h h' a => by have := δp l h h'; have := z0 a; /-> l : ℕ;  h : l < m;  h' : l ≠ 0;  a : ℕ;  this✝ : 0 < δ l;  this : 0 ≤ z a  ⊢ z a + δ l ≠ 0 -/ positivity
  have βN : ∀ l < m, ∑ a ∈ range m, N l a = if l = 0 then 1 else 0 := by
    rintro (_ | l) hl
    --> hl : 0 < m  ⊢ ∑ a ∈ range m, N 0 a = if 0 = 0 then 1 else 0
    · rw [N0, sum_congr rfl fun a ha => hc a (mem_range.1 ha), lagr hz _ _ (by simpa)]; /-> ⊢ (if #(range (m - 1)) = m - 1 then 1 else 0) = if 0 = 0 then 1 else 0 -/ simp
    --> l : ℕ;  hl : l + 1 < m  ⊢ ∑ a ∈ range m, N (l + 1) a = if l + 1 = 0 then 1 else 0
    · have hl' : l ∈ range (m - 1) := by simp; /-> ⊢ l < m - 1 -/ omega
      have := lagr hz ((range (m - 1)).erase l) (fun l => δ (l + 1)) (by rw [card_erase_of_mem hl']; simp; /-> ⊢ m - 1 - 1 < m -/ omega)
      --> this : ∑ a ∈ range m, (∏ l ∈ (range (m - 1)).erase l, (z a + δ (l + 1))) / ∏ l ∈ (range m).erase a, (z a - z l) = if #((range (m - 1)).erase l) = m - 1 then 1 else 0
      rw [if_neg (by rw [card_erase_of_mem hl']; simp; omega)] at this
      --> this : ∑ a ∈ range m, (∏ l ∈ (range (m - 1)).erase l, (z a + δ (l + 1))) / ∏ l ∈ (range m).erase a, (z a - z l) = 0
      simp only [Nl _ l.succ_ne_zero, ← mul_sum, if_neg l.succ_ne_zero]
      --> ⊢ σ l.succ * ∑ i ∈ range m, c i / (z i + δ l.succ) = 0
      refine mul_eq_zero_of_right _ (Eq.trans (sum_congr rfl fun a ha => ?_) this)
      --> a : ℕ;  ha : a ∈ range m
      --> ⊢ c a / (z a + δ l.succ) = (∏ l ∈ (range (m - 1)).erase l, (z a + δ (l + 1))) / ∏ l ∈ (range m).erase a, (z a - z l)
      rw [hc a (mem_range.1 ha), ← mul_prod_erase _ _ hl', div_right_comm, mul_div_cancel_left₀ _ (pos _ hl l.succ_ne_zero a)]
  have βE : ∑ a ∈ range m, E 0 a = 1 := by
    rw [E0, sum_comm, sum_congr rfl fun l hl => βN l (mem_range.1 hl)]; /-> ⊢ (∑ l ∈ range m, if l = 0 then 1 else 0) = 1 -/ simp [hm]
  have σ0 : ∀ a < m, z a = 0 → σ 0 = 0 := fun a ha e => by
    --> a : ℕ;  ha : a < m;  e : z a = 0  ⊢ σ 0 = 0
    rw [hσ 0 hm, prod_eq_zero (mem_range.2 ha) (by simp [δ0, e]), zero_div]
  have ZE : ∀ a < m, z a * E 0 a = -σ 0 * c a - 0 * E 0 a := by
    intro a ha
    --> a : ℕ;  ha : a < m
    by_cases e : z a = 0
    --> e : z a = 0
    · simp [e, σ0 a ha e]
    --> e : ¬z a = 0
    have := partialFrac (y := fun l => -δ l) (m := m) (fun a ha b hb h => hδ ha hb (neg_inj.1 h)) z (mem_range.2 ha)
      (fun l hl h => by
        --> l : ℕ;  hl : l ∈ range m;  h : z a = -δ l  ⊢ False
        by_cases l0 : l = 0
        --> l0 : l = 0
        · simp [l0, δ0, e] at h
        --> l0 : ¬l = 0
        · exact pos l (mem_range.1 hl) l0 a (by simp [h]))
    --> this : ∑ l ∈ range m, ((∏ b ∈ range m, (-δ l - z b)) / ∏ b ∈ (range m).erase l, (-δ l - -δ b)) / (z a - -δ l) = -1
    simp only [sub_neg_eq_add] at this
    --> this : ∑ x ∈ range m, ((∏ b ∈ range m, (-δ x - z b)) / ∏ x_1 ∈ (range m).erase x, (-δ x + δ x_1)) / (z a + δ x) = -1
    rw [sum_congr rfl fun l hl => by rw [← hσ l (mem_range.1 hl)], sum_split hm, δ0, add_zero] at this
    --> this : (σ 0 / z a + ∑ a_1 ∈ range m, if a_1 = 0 then 0 else σ a_1 / (z a + δ a_1)) = -1
    have h2 : E 0 a = c a + c a * ∑ l ∈ range m, if l = 0 then 0 else σ l / (z a + δ l) := by
      simp only [E0]; rw [sum_split hm, N0, mul_sum]
      --> ⊢ (c a + ∑ a_1 ∈ range m, if a_1 = 0 then 0 else N a_1 a) = c a + ∑ i ∈ range m, c a * if i = 0 then 0 else σ i / (z a + δ i)
      congr 1; refine sum_congr rfl fun l _ => ?_
      --> l : ℕ;  x✝ : l ∈ range m
      --> ⊢ (if l = 0 then 0 else N l a) = c a * if l = 0 then 0 else σ l / (z a + δ l)
      split_ifs with h; simp; rw [Nl l h]; /-> h : ¬l = 0  ⊢ σ l * (c a / (z a + δ l)) = c a * (σ l / (z a + δ l)) -/ ring
    rw [h2, eq_sub_of_add_eq' this]; field_simp; /-> ⊢ z a * c a * (z a + (-z a - σ 0)) = c a * (-(z a * σ 0) - (z a + (-z a - σ 0)) * 0) -/ ring
  have green : ∀ (u v : ℕ → ℝ) (s d : ℝ), (∀ a < m, z a * u a = s * c a - d * u a) →
      bf m K u v = (∑ a ∈ range m, u a * F a) * (∑ a ∈ range m, v a) - s * bf m M c v + d * bf m M u v := by
    intro u v s d h
    --> u v : ℕ → ℝ;  s d : ℝ;  h : ∀ a < m, z a * u a = s * c a - d * u a
    rw [sum_mul_sum]; simp only [bf, mul_sum, ← sum_sub_distrib, ← sum_add_distrib]
    --> ⊢ ∑ a ∈ range m, ∑ b ∈ range m, u a * v b * K a b = ∑ x ∈ range m, ∑ x_1 ∈ range m, (u x * F x * v x_1 - s * (c x * v x_1 * M x x_1) + d * (u x * v x_1 * M x x_1))
    refine sum_congr rfl fun a ha => sum_congr rfl fun b hb => ?_
    --> a : ℕ;  ha : a ∈ range m;  b : ℕ;  hb : b ∈ range m
    --> ⊢ u a * v b * K a b = u a * F a * v b - s * (c a * v b * M a b) + d * (u a * v b * M a b)
    linear_combination u a * v b * hG a (mem_range.1 ha) b (mem_range.1 hb) - v b * M a b * h a (mem_range.1 ha)
  have Mc : ∀ a < m, cM a = ∑ b ∈ range m, c a * c b * M a b := fun a ha => by
    --> a : ℕ;  ha : a < m  ⊢ cM a = ∑ b ∈ range m, c a * c b * M a b
    rw [hcM a ha, mul_sum]; refine sum_congr rfl fun b hb => ?_
    --> b : ℕ;  hb : b ∈ range m
    --> ⊢ c a * (c b * if b = a then Fd a else (F a - F b) / (z a - z b)) = c a * c b * M a b
    split_ifs with e
    --> e : b = a  ⊢ c a * (c b * Fd a) = c a * c b * M a b
    · rw [e, hd a ha]; /-> ⊢ c a * (c a * Fd a) = c a * c a * Fd a -/ ring
    --> e : ¬b = a  ⊢ c a * (c b * ((F a - F b) / (z a - z b))) = c a * c b * M a b
    · have : z a - z b ≠ 0 := sub_ne_zero.2 fun h => e (hz hb (mem_range.2 ha) h.symm)
      rw [← hG a ha b (mem_range.1 hb), ← hG b (mem_range.1 hb) a ha, sM b a, sK b a]; field_simp; /-> ⊢ c a * c b * (K a b + z a * M a b - (K a b + M a b * z b)) = c a * c b * M a b * (z a - z b) -/ ring
  have Mν : ∀ l < m, bf m M c (N l) = ν l := fun l hl => by
    --> l : ℕ;  hl : l < m  ⊢ bf m M c (N l) = ν l
    rw [bf_symm sM, hν l hl]; split_ifs with e
    --> e : l = 0  ⊢ bf m M (N l) c = ∑ a ∈ range m, cM a
    · rw [e, N0]; /-> ⊢ bf m M c c = ∑ a ∈ range m, cM a -/ exact sum_congr rfl fun a ha => (Mc a (mem_range.1 ha)).symm
    --> e : ¬l = 0  ⊢ bf m M (N l) c = σ l * ∑ a ∈ range m, cM a / (z a + δ l)
    · rw [mul_sum]; refine sum_congr rfl fun a ha => ?_
      --> a : ℕ;  ha : a ∈ range m  ⊢ ∑ b ∈ range m, N l a * c b * M a b = σ l * (cM a / (z a + δ l))
      rw [Mc a (mem_range.1 ha), sum_div, mul_sum, Nl l e]; /-> ⊢ ∑ b ∈ range m, σ l * (c a / (z a + δ l)) * c b * M a b = ∑ i ∈ range m, σ l * (c a * c i * M a i / (z a + δ l)) -/ exact sum_congr rfl fun _ _ => by ring
  have Mt : bf m M c (E 0) = ∑ l ∈ range m, ν l := by
    rw [E0, bf_sum]; /-> ⊢ ∑ l ∈ range m, bf m M c (N l) = ∑ l ∈ range m, ν l -/ exact sum_congr rfl fun l hl => Mν l (mem_range.1 hl)
  have ZN : ∀ l < m, l ≠ 0 → ∀ a < m, z a * N l a = σ l * c a - δ l * N l a := fun l hl e a _ => by
    --> l : ℕ;  hl : l < m;  e : l ≠ 0;  a : ℕ;  x✝ : a < m  ⊢ z a * N l a = σ l * c a - δ l * N l a
    have := pos l hl e a; rw [Nl l e]; field_simp; /-> this : z a + δ l ≠ 0  ⊢ z a * σ l * c a = σ l * c a * (z a + δ l - δ l) -/ ring
  have KN : ∀ l < m, l ≠ 0 → ∀ a < m, a ≠ 0 → bf m K (N l) (N a) = δ l * bf m M (N l) (N a) - σ l * ν a :=
    fun l hl e a ha e' => by rw [green _ _ _ _ (ZN l hl e), βN a ha, if_neg e', Mν a ha]; /-> l : ℕ;  hl : l < m;  e : l ≠ 0;  a : ℕ;  ha : a < m;  e' : a ≠ 0  ⊢ (∑ a ∈ range m, N l a * F a) * 0 - σ l * ν a + δ l * bf m M (N l) (N a) = δ l * bf m M (N l) (N a) - σ l * ν a -/ ring
  have K0 : ∀ l < m, l ≠ 0 → bf m K (E 0) (N l) = σ 0 * ν l :=
    fun l hl e => by rw [green _ _ _ _ ZE, βN l hl, if_neg e, Mν l hl]; /-> l : ℕ;  hl : l < m;  e : l ≠ 0  ⊢ (∑ a ∈ range m, E 0 a * F a) * 0 - -σ 0 * ν l + 0 * bf m M (E 0) (N l) = σ 0 * ν l -/ ring
  have oM : ∀ l < m, ∀ a < m, a ≠ l → bf m M (N l) (N a) = offM l a := fun l hl a ha ne => by
    --> l : ℕ;  hl : l < m;  a : ℕ;  ha : a < m;  ne : a ≠ l  ⊢ bf m M (N l) (N a) = offM l a
    rw [hoffM]; split_ifs with e e'
    --> e : l = 0  ⊢ bf m M (N l) (N a) = ν a
    · rw [e, N0, Mν a ha]
    --> e : ¬l = 0;  e' : a = 0  ⊢ bf m M (N l) (N a) = ν l
    · rw [e', N0, bf_symm sM, Mν l hl]
    --> e : ¬l = 0;  e' : ¬a = 0  ⊢ bf m M (N l) (N a) = (σ l * ν a - σ a * ν l) / (δ l - δ a)
    · rw [eq_div_iff (sub_ne_zero.2 fun h => ne (hδ (mem_range.2 ha) (mem_range.2 hl) h.symm))]
      --> ⊢ bf m M (N l) (N a) * (δ l - δ a) = σ l * ν a - σ a * ν l
      have := KN a ha e' l hl e; rw [bf_symm sK, bf_symm sM] at this
      --> this : bf m K (N l) (N a) = δ a * bf m M (N l) (N a) - σ a * ν l
      linear_combination this - KN l hl e a ha e'
  have dgM : ∀ l < m, bf m M (N l) (N l) = onM l := fun l hl => by
    --> l : ℕ;  hl : l < m  ⊢ bf m M (N l) (N l) = onM l
    rw [honM l hl]; split_ifs with e
    --> e : l = 0  ⊢ bf m M (N l) (N l) = ν 0
    · rw [e, ← Mν 0 hm, N0]
    --> e : ¬l = 0
    --> ⊢ bf m M (N l) (N l) = (σ 0 * ν l + ga l) / δ l - ∑ a ∈ range m, if a = l then 0 else offM l a
    have h1 := green (N l) (E 0) _ _ (ZN l hl e)
    --> h1 : bf m K (N l) (E 0) = (∑ a ∈ range m, N l a * F a) * ∑ a ∈ range m, E 0 a - σ l * bf m M c (E 0) + δ l * bf m M (N l) (E 0)
    rw [bf_symm sK, K0 l hl e, βE, Mt, E0, bf_sum, sum_split hl (fun a => bf m M (N l) (N a))] at h1
    --> h1 : σ 0 * ν l = (∑ a ∈ range m, N l a * F a) * 1 - σ l * ∑ l ∈ range m, ν l + δ l * (bf m M (N l) (N l) + ∑ a ∈ range m, if a = l then 0 else bf m M (N l) (N a))
    have h2 : ∑ a ∈ range m, N l a * F a = σ l * ∑ a ∈ range m, if z a = 0 then 0 else c a * F a / (z a + δ l) := by
      rw [mul_sum]; refine sum_congr rfl fun a _ => ?_
      --> a : ℕ;  x✝ : a ∈ range m  ⊢ N l a * F a = σ l * if z a = 0 then 0 else c a * F a / (z a + δ l)
      split_ifs with h; simp [F0 a h]; rw [Nl l e]; /-> h : ¬z a = 0  ⊢ σ l * (c a / (z a + δ l)) * F a = σ l * (c a * F a / (z a + δ l)) -/ ring
    have h3 : (∑ a ∈ range m, if a = l then 0 else bf m M (N l) (N a)) = ∑ a ∈ range m, if a = l then 0 else offM l a :=
      sum_congr rfl fun a ha => by split_ifs with h; rfl; /-> a : ℕ;  ha : a ∈ range m;  h : ¬a = l  ⊢ bf m M (N l) (N a) = offM l a -/ exact oM l hl a (mem_range.1 ha) h
    rw [h2, h3] at h1
    --> h1 : σ 0 * ν l = (σ l * ∑ a ∈ range m, if z a = 0 then 0 else c a * F a / (z a + δ l)) * 1 - σ l * ∑ l ∈ range m, ν l + δ l * (bf m M (N l) (N l) + ∑ a ∈ range m, if a = l then 0 else offM l a)
    rw [eq_sub_iff_add_eq, eq_div_iff (δp l hl e).ne', hga]; /-> ⊢ (bf m M (N l) (N l) + …) * δ l = σ 0 * ν l + σ l * (∑ a ∈ range m, ν a - ∑ a ∈ range m, if z a = 0 then 0 else c a * F a / (z a + δ l)) -/ linear_combination -h1
  refine ⟨N, E, El, fun a => by rw [E0], fun l hl => ?_, fun e a ha => by simp [ZE a ha, σ0 0 hm e],
    fun l hl => ?_, fun l hl => ?_⟩
  --> l : ℕ;  hl : l < m  ⊢ ∑ a ∈ range m, E l a = if l = 0 then 1 else 0
  · by_cases e : l = 0
    --> e : l = 0
    · simp [e, βE]
    --> e : ¬l = 0
    · rw [El l e, βN l hl]
  --> l : ℕ;  hl : l ∈ range m
  --> ⊢ (fun l a => bf m M (N l) (N a)) l l + (∑ a ∈ range m, if a = l then 0 else |(fun l a => bf m M (N l) (N a)) l a| * tM a) / tM l < (fun l => if l = 0 then w0 else W l / δ l) l
  · rw [mem_range] at hl; refine lt_of_eq_of_lt ?_ (dM l hl)
    --> hl : l < m  ⊢ … = onM l + (∑ a ∈ range m, if a = l then 0 else |offM l a| * tM a) / tM l
    dsimp only; rw [dgM l hl]; congr 2
    --> ⊢ (∑ a ∈ range m, if a = l then 0 else |bf m M (N l) (N a)| * tM a) = ∑ a ∈ range m, …
    exact sum_congr rfl fun a ha => by split_ifs with h; rfl; /-> a : ℕ;  ha : a ∈ range m;  h : ¬a = l  ⊢ |bf m M (N l) (N a)| * tM a = |offM l a| * tM a -/ rw [oM l hl a (mem_range.1 ha) h]
  --> l : ℕ;  hl : l ∈ range m
  --> ⊢ (fun l a => bf m K (E l) (E a)) l l + (∑ a ∈ range m, if a = l then 0 else |(fun l a => bf m K (E l) (E a)) l a| * tK a) / tK l < W l
  · rw [mem_range] at hl; refine lt_of_eq_of_lt ?_ (dK l hl)
    --> hl : l < m
    --> ⊢ … = (if l = 0 then ga 0 else δ l * onM l - σ l * ν l) + (∑ a ∈ range m, if a = l then 0 else |offK l a| * tK a) / tK l
    dsimp only; congr 1
    --> ⊢ bf m K (E l) (E l) = if l = 0 then ga 0 else δ l * onM l - σ l * ν l
    · split_ifs with e
      --> e : l = 0  ⊢ bf m K (E l) (E l) = ga 0
      · have : ∑ a ∈ range m, E 0 a * F a = -σ 0 * ∑ a ∈ range m, if z a = 0 then 0 else c a * F a / (z a + δ 0) := by
          rw [mul_sum]; refine sum_congr rfl fun a ha => ?_
          --> a : ℕ;  ha : a ∈ range m  ⊢ E 0 a * F a = -σ 0 * if z a = 0 then 0 else c a * F a / (z a + δ 0)
          split_ifs with h; /-> h : z a = 0  ⊢ E 0 a * F a = -σ 0 * 0 -/ simp [F0 a h]
          --> h : ¬z a = 0  ⊢ E 0 a * F a = -σ 0 * (c a * F a / (z a + δ 0))
          rw [δ0, add_zero]; field_simp; /-> ⊢ E 0 a * F a * z a = -(F a * σ 0 * c a) -/ linear_combination F a * ZE a (mem_range.1 ha)
        rw [e, green _ _ _ _ ZE, βE, Mt, hga, this]; /-> ⊢ (-σ 0 * ∑ a ∈ range m, if z a = 0 then 0 else c a * F a / (z a + δ 0)) * 1 - -σ 0 * ∑ l ∈ range m, ν l + 0 * bf m M (E 0) (E 0) = σ 0 * (∑ a ∈ range m, ν a - ∑ a ∈ range m, if z a = 0 then 0 else c a * F a / (z a + δ 0)) -/ ring
      --> e : ¬l = 0  ⊢ bf m K (E l) (E l) = δ l * onM l - σ l * ν l
      · rw [El l e, KN l hl e l hl e, dgM l hl]
    --> ⊢ (∑ a ∈ range m, if a = l then 0 else |bf m K (E l) (E a)| * tK a) / tK l = …
    congr 1; refine sum_congr rfl fun a ha => ?_
    --> a : ℕ;  ha : a ∈ range m
    --> ⊢ (if a = l then 0 else |bf m K (E l) (E a)| * tK a) = if a = l then 0 else |offK l a| * tK a
    rw [mem_range] at ha
    --> ha : a < m
    split_ifs with h; /-> h : a = l  ⊢ 0 = 0 -/ rfl
    --> h : ¬a = l  ⊢ |bf m K (E l) (E a)| * tK a = |offK l a| * tK a
    congr 2; rw [hoffK]
    --> ⊢ bf m K (E l) (E a) = if l = 0 ∨ a = 0 then σ 0 * offM l a else δ (min l a) * offM (min l a) (max l a) - σ (min l a) * ν (max l a)
    by_cases e : l = 0
    --> e : l = 0
    · subst e; /-> hl : 0 < m;  h : ¬a = 0  ⊢ bf m K (E 0) (E a) = if 0 = 0 ∨ a = 0 then σ 0 * offM 0 a else δ (min 0 a) * offM (min 0 a) (max 0 a) - σ (min 0 a) * ν (max 0 a) -/ simp [hoffM, El a h, K0 a ha h]
    --> e : ¬l = 0
    by_cases e' : a = 0
    --> e' : a = 0
    · rw [bf_symm sK]; /-> ⊢ bf m K (E a) (E l) = … -/ simp [e', e, hoffM, El l e, K0 l hl e]
    --> e' : ¬a = 0
    rw [if_neg (by tauto), El l e, El a e']
    --> ⊢ bf m K (N l) (N a) = δ (min l a) * offM (min l a) (max l a) - σ (min l a) * ν (max l a)
    rcases le_total l a with le | le
    --> le : l ≤ a
    · rw [min_eq_left le, max_eq_right le, KN l hl e a ha e', oM l hl a ha h]
    --> le : a ≤ l
    · rw [min_eq_right le, max_eq_left le, bf_symm sK, KN a ha e' l hl e, oM a ha l hl (Ne.symm h)]

/-- Smooth retractions of the line onto `[0, ℓ]` that tend to the identity there. -/
lemma clamp {ℓ : ℝ} (hℓ : 0 < ℓ) : ∃ τ τ' : ℕ → ℝ → ℝ, (∀ k, ContDiff ℝ ∞ (τ k)) ∧ (∀ k, Continuous (τ' k)) ∧
    (∀ k x, HasDerivAt (τ k) (τ' k x) x) ∧ (∀ k, ∀ x ≤ 0, τ k x = 0) ∧ (∀ᶠ k in atTop, ∀ x, ℓ ≤ x → τ k x = ℓ) ∧
    ∀ H : ℝ × ℝ → ℝ, Continuous H →
      Tendsto (fun k => ∫ x in 0..ℓ, H (τ k x, τ' k x)) atTop (𝓝 (∫ x in 0..ℓ, H (x, 1))) := by
  let b : ℕ → ℝ → ℝ := fun k x => Real.smoothTransition (k * (x * (ℓ - x)))
  have sb : ∀ k, ContDiff ℝ ∞ (b k) := fun k => Real.smoothTransition.contDiff.comp (by fun_prop)
  have bb : ∀ k x, ‖b k x‖ ≤ 1 := fun k x => by
    --> k : ℕ;  x : ℝ  ⊢ ‖b k x‖ ≤ 1
    rw [Real.norm_of_nonneg (Real.smoothTransition.nonneg _)]; /-> ⊢ (↑k * (x * (ℓ - x))).smoothTransition ≤ 1 -/ exact Real.smoothTransition.le_one _
  have b0 : ∀ k x, x ≤ 0 ∨ ℓ ≤ x → b k x = 0 := fun k x h =>
    Real.smoothTransition.zero_of_nonpos (mul_nonpos_of_nonneg_of_nonpos k.cast_nonneg (by rcases h with h | h <;> nlinarith))
  have tb : ∀ x, 0 < x → x < ℓ → Tendsto (fun k => b k x) atTop (𝓝 1) := fun x h h' => by
    --> x : ℝ;  h : 0 < x;  h' : x < ℓ  ⊢ Tendsto (fun k => b k x) atTop (𝓝 1)
    refine tendsto_const_nhds.congr' ?_
    --> ⊢ (fun x => 1) =ᶠ[atTop] fun k => b k x
    filter_upwards [((tendsto_natCast_atTop_atTop (R := ℝ)).atTop_mul_const (mul_pos h (sub_pos.2 h'))).eventually_ge_atTop 1] with k hk
    --> k : ℕ;  hk : 1 ≤ ↑k * (x * (ℓ - x))  ⊢ 1 = b k x
    exact (Real.smoothTransition.one_of_one_le hk).symm
  clear_value b
  let I : ℕ → ℝ → ℝ := fun k x => ∫ t in 0..x, b k t
  have dI : ∀ k x, HasDerivAt (I k) (b k x) x := fun k x => ((sb k).continuous.integral_hasStrictDerivAt 0 x).hasDerivAt
  have tI : ∀ x, 0 < x → x ≤ ℓ → Tendsto (fun k => I k x) atTop (𝓝 x) := fun x h h' => by
    --> x : ℝ;  h : 0 < x;  h' : x ≤ ℓ  ⊢ Tendsto (fun k => I k x) atTop (𝓝 x)
    have := intervalIntegral.tendsto_integral_filter_of_dominated_convergence (a := 0) (b := x) (μ := volume) (F := b)
      (f := fun _ => 1) (l := atTop) (fun _ => 1) (.of_forall fun k => (sb k).continuous.aestronglyMeasurable)
      (.of_forall fun k => .of_forall fun t _ => bb k t) (by simp) (by
        --> ⊢ ∀ᵐ (x_1 : ℝ), x_1 ∈ Set.uIoc 0 x → Tendsto (fun n => b n x_1) atTop (𝓝 1)
        filter_upwards [Measure.ae_ne volume ℓ] with t ne ht
        --> t : ℝ;  ne : t ≠ ℓ;  ht : t ∈ Set.uIoc 0 x  ⊢ Tendsto (fun n => b n t) atTop (𝓝 1)
        rw [Set.uIoc_of_le h.le] at ht; /-> ht : t ∈ Set.Ioc 0 x -/ exact tb t ht.1 (lt_of_le_of_ne (ht.2.trans h') ne))
    --> this : Tendsto (fun n => ∫ (x : ℝ) in 0..x, b n x) atTop (𝓝 (∫ (x : ℝ) in 0..x, 1))
    simpa using this
  have tc : Tendsto (fun k => ℓ / I k ℓ) atTop (𝓝 1) := by
    have := (tendsto_const_nhds (x := ℓ)).div (tI ℓ hℓ le_rfl) hℓ.ne'; /-> this : Tendsto ((fun x => ℓ) / fun k => I k ℓ) atTop (𝓝 (ℓ / ℓ)) -/ rwa [div_self hℓ.ne'] at this
  have sI : ∀ k, ContDiff ℝ ∞ (I k) := fun k => contDiff_infty_iff_deriv.2
    ⟨fun x => (dI k x).differentiableAt, by rw [funext fun x => (dI k x).deriv]; /-> k : ℕ  ⊢ ContDiff ℝ ∞ (b k) -/ exact sb k⟩
  refine ⟨fun k x => ℓ / I k ℓ * I k x, fun k x => ℓ / I k ℓ * b k x, fun k => contDiff_const.mul (sI k),
    fun k => continuous_const.mul (sb k).continuous, fun k x => (dI k x).const_mul _, fun k x h => ?_, ?_, fun H hH => ?_⟩
  --> k : ℕ;  x : ℝ;  h : x ≤ 0  ⊢ (fun k x => ℓ / I k ℓ * I k x) k x = 0
  · refine mul_eq_zero_of_right _ ((intervalIntegral.integral_congr (g := fun _ => 0) fun t ht => ?_).trans (by simp))
    --> t : ℝ;  ht : t ∈ Set.uIcc 0 x  ⊢ b k t = (fun x => 0) t
    rw [Set.uIcc_of_ge h] at ht; /-> ht : t ∈ Set.Icc x 0 -/ exact b0 k t (.inl ht.2)
  --> ⊢ ∀ᶠ (k : ℕ) in atTop, ∀ (x : ℝ), ℓ ≤ x → (fun k x => ℓ / I k ℓ * I k x) k x = ℓ
  · filter_upwards [(tI ℓ hℓ le_rfl).eventually_ne hℓ.ne'] with k hk x h
    --> k : ℕ;  hk : I k ℓ ≠ 0;  x : ℝ;  h : ℓ ≤ x  ⊢ ℓ / I k ℓ * I k x = ℓ
    have : I k x = I k ℓ := by
      rw [← sub_eq_zero, intervalIntegral.integral_interval_sub_left ((sb k).continuous.intervalIntegrable _ _) ((sb k).continuous.intervalIntegrable _ _)]
      --> ⊢ ∫ (x : ℝ) in ℓ..x, b k x = 0
      refine (intervalIntegral.integral_congr (g := fun _ => 0) fun t ht => ?_).trans (by simp)
      --> t : ℝ;  ht : t ∈ Set.uIcc ℓ x  ⊢ b k t = (fun x => 0) t
      rw [Set.uIcc_of_le h] at ht; /-> ht : t ∈ Set.Icc ℓ x -/ exact b0 k t (.inr ht.1)
    rw [this, div_mul_cancel₀ _ hk]
  --> H : ℝ × ℝ → ℝ;  hH : Continuous H
  --> ⊢ Tendsto (fun k => ∫ (x : ℝ) in 0..ℓ, H ((fun k x => ℓ / I k ℓ * I k x) k x, (fun k x => ℓ / I k ℓ * b k x) k x)) atTop (𝓝 (∫ (x : ℝ) in 0..ℓ, H (x, 1)))
  obtain ⟨C, hC⟩ := ((isCompact_closedBall (0 : ℝ) (2 * ℓ)).prod (isCompact_closedBall (0 : ℝ) (2 * 1))).exists_bound_of_continuousOn hH.continuousOn
  --> C : ℝ;  hC : ∀ x ∈ Metric.closedBall 0 (2 * ℓ) ×ˢ Metric.closedBall 0 (2 * 1), ‖H x‖ ≤ C
  refine intervalIntegral.tendsto_integral_filter_of_dominated_convergence (fun _ => C) (.of_forall fun k => ?_) ?_ (by simp) ?_
  --> k : ℕ  ⊢ AEStronglyMeasurable (fun x => …) (volume.restrict (Set.uIoc 0 ℓ))
  · exact (hH.comp ((continuous_const.mul (sI k).continuous).prodMk (continuous_const.mul (sb k).continuous))).aestronglyMeasurable
  --> ⊢ ∀ᶠ (n : ℕ) in atTop, ∀ᵐ (x : ℝ), x ∈ Set.uIoc 0 ℓ → ‖H ((fun k x => ℓ / I k ℓ * I k x) n x, (fun k x => ℓ / I k ℓ * b k x) n x)‖ ≤ C
  · filter_upwards [tc.norm.eventually_lt_const (u := 2) (by simp)] with k hk
    --> k : ℕ;  hk : ‖ℓ / I k ℓ‖ < 2
    --> ⊢ ∀ᵐ (x : ℝ), x ∈ Set.uIoc 0 ℓ → ‖H (ℓ / I k ℓ * I k x, ℓ / I k ℓ * b k x)‖ ≤ C
    refine .of_forall fun x hx => hC _ ?_
    --> x : ℝ;  hx : x ∈ Set.uIoc 0 ℓ
    --> ⊢ (ℓ / I k ℓ * I k x, ℓ / I k ℓ * b k x) ∈ Metric.closedBall 0 (2 * ℓ) ×ˢ Metric.closedBall 0 (2 * 1)
    rw [Set.uIoc_of_le hℓ.le] at hx
    --> hx : x ∈ Set.Ioc 0 ℓ
    have : ‖I k x‖ ≤ ℓ := (intervalIntegral.norm_integral_le_of_norm_le_const fun t _ => bb k t).trans
      (by simpa [abs_of_pos hx.1] using hx.2)
    have := bb k x
    --> this : ‖b k x‖ ≤ 1
    simp only [Set.mem_prod, mem_closedBall_zero_iff, norm_mul]
    --> ⊢ ‖ℓ / I k ℓ‖ * ‖I k x‖ ≤ 2 * ℓ ∧ ‖ℓ / I k ℓ‖ * ‖b k x‖ ≤ 2 * 1
    constructor <;> gcongr
  --> ⊢ ∀ᵐ (x : ℝ), x ∈ Set.uIoc 0 ℓ → Tendsto (fun n => H ((fun k x => ℓ / I k ℓ * I k x) n x, (fun k x => ℓ / I k ℓ * b k x) n x)) atTop (𝓝 (H (x, 1)))
  · filter_upwards [Measure.ae_ne volume ℓ] with t ne ht
    --> t : ℝ;  ne : t ≠ ℓ;  ht : t ∈ Set.uIoc 0 ℓ
    --> ⊢ Tendsto (fun n => H (ℓ / I n ℓ * I n t, ℓ / I n ℓ * b n t)) atTop (𝓝 (H (t, 1)))
    rw [Set.uIoc_of_le hℓ.le] at ht
    --> ht : t ∈ Set.Ioc 0 ℓ
    refine (hH.tendsto _).comp (Tendsto.prodMk_nhds ?_ ?_)
    --> ⊢ Tendsto (fun n => ℓ / I n ℓ * I n t) atTop (𝓝 t)
    · simpa using tc.mul (tI t ht.1 ht.2)
    --> ⊢ Tendsto (fun n => ℓ / I n ℓ * b n t) atTop (𝓝 1)
    · simpa using tc.mul (tb t ht.1 (lt_of_le_of_ne ht.2 ne))

lemma gram_int (m : ℕ) (ℓ : ℝ) {f : ℕ → ℝ → ℝ} (hf : ∀ a, Continuous (f a)) (u v : ℕ → ℝ) :
    ∫ x in 0..ℓ, (∑ a ∈ range m, u a * f a x) * (∑ a ∈ range m, v a * f a x) =
      bf m (fun a b => ∫ x in 0..ℓ, f a x * f b x) u v := by
  simp only [sum_mul_sum, bf]
  --> ⊢ ∫ (x : ℝ) in 0..ℓ, ∑ i ∈ range m, ∑ j ∈ range m, u i * f i x * (v j * f j x) = ∑ x ∈ range m, ∑ x_1 ∈ range m, u x * v x_1 * ∫ (x_2 : ℝ) in 0..ℓ, f x x_2 * f x_1 x_2
  rw [intervalIntegral.integral_finsetSum fun a _ => Continuous.intervalIntegrable (by fun_prop) _ _]
  --> ⊢ ∑ i ∈ range m, ∫ (x : ℝ) in 0..ℓ, … = …
  refine sum_congr rfl fun a _ => ?_
  --> a : ℕ;  x✝ : a ∈ range m
  --> ⊢ ∫ (x : ℝ) in 0..ℓ, ∑ j ∈ range m, u a * f a x * (v j * f j x) = ∑ x ∈ range m, u a * v x * ∫ (x_1 : ℝ) in 0..ℓ, f a x_1 * f x x_1
  rw [intervalIntegral.integral_finsetSum fun a _ => Continuous.intervalIntegrable (by fun_prop) _ _]
  --> ⊢ ∑ i ∈ range m, ∫ (x : ℝ) in 0..ℓ, u a * f a x * (v i * f i x) = …
  refine sum_congr rfl fun b _ => ?_
  --> b : ℕ;  x✝ : b ∈ range m
  --> ⊢ ∫ (x : ℝ) in 0..ℓ, u a * f a x * (v b * f b x) = u a * v b * ∫ (x : ℝ) in 0..ℓ, f a x * f b x
  rw [← intervalIntegral.integral_const_mul]; congr 1; ext x; /-> x : ℝ  ⊢ u a * f a x * (v b * f b x) = u a * v b * (f a x * f b x) -/ ring

/-- Smooth functions on `[0, ℓ]` whose two energies are at most those of a star with ground edge `g`. -/
structure Star (m g : ℕ) (ℓ : ℝ) (ev : Prop) (δ W : ℕ → ℝ) (w0 : ℝ) (η : ℕ → ℝ → ℝ) : Prop where
  smooth : ∀ l, ContDiff ℝ ∞ (η l)
  left : ∀ l < m, ∀ x ≤ 0, η l x = 0
  right : ∀ l < m, ∀ x, ℓ ≤ x → η l x = η l ℓ
  dir : ¬ev → ∀ l < m, η l ℓ = if l = g then 1 else 0
  neu : ev → ∀ x, η g x = 0
  K : ∀ d : ℕ → ℝ, ∫ x in 0..ℓ, (∑ l ∈ range m, d l * deriv (η l) x) ^ 2 ≤ ∑ l ∈ range m, W l * d l ^ 2
  M : ∀ (v0 : ℝ) (v : ℕ → ℝ), v g = 0 → ∫ x in 0..ℓ, (v0 + ∑ l ∈ range m, (v l - v0) * η l x) ^ 2 ≤
    w0 * v0 ^ 2 + ∑ l ∈ range m, W l / δ l * v l ^ 2

lemma chain {m : ℕ} {f : ℕ → ℝ} (h : ∀ l < m - 1, f l < f (l + 1)) : StrictMonoOn f (range m) := by
  intro a _ b hb hab
  --> a : ℕ;  x✝ : a ∈ ↑(range m);  b : ℕ;  hb : b ∈ ↑(range m);  hab : a < b  ⊢ f a < f b
  simp only [coe_range, Set.mem_Iio] at hb
  --> hb : b < m
  induction b, hab using Nat.le_induction with
  --> hb : a.succ < m  ⊢ f a < f a.succ
  | base => exact h a (by omega)
  --> hmn✝ : a.succ ≤ b;  ih : b < m → f a < f b;  hb : b + 1 < m  ⊢ f a < f (b + 1)
  | succ b _ ih => exact (ih (by omega)).trans (h b (by omega))

lemma expo {a q ℓ : ℝ} {ev : Prop} [Decidable ev] (hq : q = (if ev then 1 else -1) * Real.exp (-(2 * a * ℓ))) :
    ∃ f g : ℝ → ℝ, ContDiff ℝ ∞ f ∧ (∀ x, HasDerivAt f (g x) x) ∧ (∀ x, HasDerivAt g (a ^ 2 * f x) x) ∧
      g 0 = -(a * (1 - q) / (1 + q)) ∧ (ev → g ℓ = 0) ∧ (¬ev → f ℓ = 0) ∧
      (∀ x, g x * g x = a ^ 2 * (f x * f x) - 4 * a ^ 2 * q / (1 + q) ^ 2) ∧ (1 + q ≠ 0 → ∀ x, a * x = 0 → f x = 1) := by
  have e : q * Real.exp (a * ℓ) = (if ev then 1 else -1) * Real.exp (-(a * ℓ)) := by
    rw [hq, mul_assoc, ← Real.exp_add]; /-> ⊢ (if ev then 1 else -1) * Real.exp (-(2 * a * ℓ) + a * ℓ) = (if ev then 1 else -1) * Real.exp (-(a * ℓ)) -/ ring_nf
  have d1 := fun x => ((hasDerivAt_id' (x : ℝ)).const_mul a).fun_neg.exp
  --> d1 : ∀ (x : ℝ), HasDerivAt (fun x => Real.exp (-(a * x))) (Real.exp (-(a * x)) * -(a * 1)) x
  have d2 := fun x => ((hasDerivAt_id' (x : ℝ)).const_mul a).exp.const_mul q
  --> d2 : ∀ (x : ℝ), HasDerivAt (fun y => q * Real.exp (a * y)) (q * (Real.exp (a * x) * (a * 1))) x
  refine ⟨fun x => (q * Real.exp (a * x) + Real.exp (-(a * x))) / (1 + q),
    fun x => a * (q * Real.exp (a * x) - Real.exp (-(a * x))) / (1 + q), by fun_prop, fun x => ?_, fun x => ?_, by simp; /-> ⊢ a * (q - 1) / (1 + q) = -(a * (1 - q) / (1 + q)) -/ ring,
    fun h => by simp [e, h], fun h => by simp [e, h], fun x => ?_, fun h x hx => by simpa [hx, add_comm] using h⟩
  --> x : ℝ
  --> ⊢ HasDerivAt (fun x => (q * Real.exp (a * x) + Real.exp (-(a * x))) / (1 + q)) ((fun x => a * (q * Real.exp (a * x) - Real.exp (-(a * x))) / (1 + q)) x) x
  · exact (((d2 x).fun_add (d1 x)).div_const _).congr_deriv (by ring)
  --> x : ℝ
  --> ⊢ HasDerivAt (fun x => a * (q * Real.exp (a * x) - Real.exp (-(a * x))) / (1 + q)) (a ^ 2 * (fun x => (q * Real.exp (a * x) + Real.exp (-(a * x))) / (1 + q)) x) x
  · exact ((((d2 x).fun_sub (d1 x)).const_mul a).div_const _).congr_deriv (by ring)
  --> x : ℝ
  --> ⊢ (fun x => a * (q * Real.exp (a * x) - Real.exp (-(a * x))) / (1 + q)) x * (fun x => a * (q * Real.exp (a * x) - Real.exp (-(a * x))) / (1 + q)) x = a ^ 2 * ((fun x => (q * Real.exp (a * x) + Real.exp (-(a * x))) / (1 + q)) x * (fun x => (q * Real.exp (a * x) + Real.exp (-(a * x))) / (1 + q)) x) - 4 * a ^ 2 * q / (1 + q) ^ 2
  · have : Real.exp (a * x) * Real.exp (-(a * x)) = 1 := by simp [← Real.exp_add]
    generalize 1 + q = r
    --> r : ℝ
    --> ⊢ (fun x => … / r) x * (fun x => … / r) x = a ^ 2 * ((fun x => … / r) x * (fun x => … / r) x) - 4 * a ^ 2 * q / r ^ 2
    linear_combination (-4 * a ^ 2 * q / r ^ 2) * this

theorem star_exists {m : ℕ} {ℓ w0 : ℝ} {ev : Prop} [Decidable ev] {r q δ W tM tK : ℕ → ℝ} (hm : 0 < m) (hℓ : 0 < ℓ)
    (hq : ∀ a < m, q a = (if ev then 1 else -1) * Real.exp (-(2 * r a * ℓ)))
    (r0 : if ev then r 0 = 0 else 0 < r 0) (δ0 : δ 0 = 0) (mono : ∀ l < m - 1, r l < r (l + 1) ∧ δ l < δ (l + 1))
    (htM : ∀ l < m, 0 < tM l) (htK : ∀ l < m, 0 < tK l)
    (D : StarData m (fun a => r a ^ 2) δ (fun a => r a * (1 - q a) / (1 + q a))
      (fun a => if r a = 0 then ℓ else ((1 - q a ^ 2) / (2 * r a) + 2 * ℓ * q a) / (1 + q a) ^ 2) W tM tK w0) :
    ∃ η, Star m 0 ℓ ev δ W w0 η := by
  have mr := chain fun l h => (mono l h).1
  --> mr : StrictMonoOn r ↑(range m)
  have mδ := chain fun l h => (mono l h).2
  --> mδ : StrictMonoOn δ ↑(range m)
  have rr : ∀ a < m, r 0 ≤ r a := fun a h => mr.monotoneOn (by simpa) (by simpa) a.zero_le
  have rn : ∀ a < m, 0 ≤ r a := fun a h => by have := rr a h; /-> a : ℕ;  h : a < m;  this : r 0 ≤ r a  ⊢ 0 ≤ r a -/ split_ifs at r0 <;> linarith
  have q1 : ∀ a < m, 1 + q a ≠ 0 := fun a h => by
    --> a : ℕ;  h : a < m  ⊢ 1 + q a ≠ 0
    rw [hq a h]; split_ifs at r0 ⊢
    --> h✝ : ev;  r0 : r 0 = 0  ⊢ 1 + 1 * Real.exp (-(2 * r a * ℓ)) ≠ 0
    · positivity
    --> h✝ : ¬ev;  r0 : 0 < r 0  ⊢ 1 + -1 * Real.exp (-(2 * r a * ℓ)) ≠ 0
    · have := r0.trans_le (rr a h)
      --> this : 0 < r a
      have : Real.exp (-(2 * r a * ℓ)) < 1 := Real.exp_lt_one_iff.2 (neg_lt_zero.2 (by positivity))
      linarith
  choose f g sf df dg g0 gl fl gg f1 using fun a => expo (a := r a) (ℓ := ℓ) (ev := ev) rfl
  --> f g : ℕ → ℝ → ℝ;  sf : ∀ (a : ℕ), ContDiff ℝ ∞ (f a)
  --> df : ∀ (a : ℕ) (x : ℝ), HasDerivAt (f a) (g a x) x
  --> dg : ∀ (a : ℕ) (x : ℝ), HasDerivAt (g a) (r a ^ 2 * f a x) x
  --> g0 : ∀ (a : ℕ), g a 0 = -(r a * (1 - (if ev then 1 else -1) * Real.exp (-(2 * r a * ℓ))) / (1 + (if ev then 1 else -1) * Real.exp (-(2 * r a * ℓ))))
  --> gl : ∀ (a : ℕ), ev → g a ℓ = 0;  fl : ∀ (a : ℕ), ¬ev → f a ℓ = 0
  --> gg : ∀ (a : ℕ) (x : ℝ), g a x * g a x = r a ^ 2 * (f a x * f a x) - 4 * r a ^ 2 * ((if ev then 1 else -1) * Real.exp (-(2 * r a * ℓ))) / (1 + (if ev then 1 else -1) * Real.exp (-(2 * r a * ℓ))) ^ 2
  --> f1 : ∀ (a : ℕ), 1 + (if ev then 1 else -1) * Real.exp (-(2 * r a * ℓ)) ≠ 0 → ∀ (x : ℝ), r a * x = 0 → f a x = 1
  have cf : ∀ a, Continuous (f a) := fun a => (sf a).continuous
  have cg : ∀ a, Continuous (g a) := fun a => continuous_iff_continuousAt.2 fun x => (dg a x).continuousAt
  replace f1 : ∀ a < m, ∀ x, r a * x = 0 → f a x = 1 := fun a h => f1 a (hq a h ▸ q1 a h)
  have hG : ∀ a < m, ∀ b < m, (∫ x in 0..ℓ, g a x * g b x) + r a ^ 2 * ∫ x in 0..ℓ, f a x * f b x = r a * (1 - q a) / (1 + q a) := by
    intro a ha b hb
    --> a : ℕ;  ha : a < m;  b : ℕ;  hb : b < m
    rw [← intervalIntegral.integral_const_mul, ← intervalIntegral.integral_add (Continuous.intervalIntegrable (by fun_prop) _ _)
      (Continuous.intervalIntegrable (by fun_prop) _ _), intervalIntegral.integral_eq_sub_of_hasDerivAt (f := fun x => g a x * f b x)
      (fun x _ => ((dg a x).fun_mul (df b x)).congr_deriv (by ring)) (Continuous.intervalIntegrable (by fun_prop) _ _),
      g0, ← hq a ha, f1 b hb 0 (mul_zero _)]
    --> ⊢ g a ℓ * f b ℓ - -(r a * (1 - q a) / (1 + q a)) * 1 = r a * (1 - q a) / (1 + q a)
    by_cases h : ev
    --> h : ev
    · simp [gl a h]
    --> h : ¬ev
    · simp [fl b h]
  obtain ⟨N, E, El, E0, β, zE, dM, dK⟩ := star_algebra D hm
    (fun a ha b hb h => mr.injOn ha hb ((sq_eq_sq₀ (rn a (by simpa using ha)) (rn b (by simpa using hb))).1 h)) mδ.injOn
    (fun a => sq_nonneg _) δ0 (fun l h h' => δ0 ▸ mδ (by simpa) (by simpa) (by omega)) (by simp +contextual)
    (M := fun a b => ∫ x in 0..ℓ, f a x * f b x) (K := fun a b => ∫ x in 0..ℓ, g a x * g b x)
    (by simp [mul_comm]) (by simp [mul_comm]) hG (fun a ha => by
      --> a : ℕ;  ha : a < m
      --> ⊢ ∫ (x : ℝ) in 0..ℓ, f a x * f a x = if r a = 0 then ℓ else ((1 - q a ^ 2) / (2 * r a) + 2 * ℓ * q a) / (1 + q a) ^ 2
      split_ifs with h
      --> h : r a = 0  ⊢ ∫ (x : ℝ) in 0..ℓ, f a x * f a x = ℓ
      · simp [f1 a ha, h]
      --> h : ¬r a = 0
      --> ⊢ ∫ (x : ℝ) in 0..ℓ, f a x * f a x = ((1 - q a ^ 2) / (2 * r a) + 2 * ℓ * q a) / (1 + q a) ^ 2
      have h1 := hG a ha a ha
      --> h1 : (∫ (x : ℝ) in 0..ℓ, g a x * g a x) + r a ^ 2 * ∫ (x : ℝ) in 0..ℓ, f a x * f a x = r a * (1 - q a) / (1 + q a)
      simp only [gg, ← hq a ha] at h1
      --> h1 : (∫ (x : ℝ) in 0..ℓ, r a ^ 2 * (f a x * f a x) - 4 * r a ^ 2 * q a / (1 + q a) ^ 2) + … = r a * (1 - q a) / (1 + q a)
      rw [intervalIntegral.integral_sub (Continuous.intervalIntegrable (by fun_prop) _ _) (by simp),
        intervalIntegral.integral_const_mul, intervalIntegral.integral_const, smul_eq_mul] at h1
      --> h1 : (r a ^ 2 * ∫ (x : ℝ) in 0..ℓ, f a x * f a x) - (ℓ - 0) * (4 * r a ^ 2 * q a / (1 + q a) ^ 2) + … = r a * (1 - q a) / (1 + q a)
      have := q1 a ha
      --> this : 1 + q a ≠ 0
      generalize ∫ x in 0..ℓ, f a x * f a x = I at *
      --> I : ℝ
      --> h1 : r a ^ 2 * I - (ℓ - 0) * (4 * r a ^ 2 * q a / (1 + q a) ^ 2) + r a ^ 2 * I = r a * (1 - q a) / (1 + q a)
      --> ⊢ I = ((1 - q a ^ 2) / (2 * r a) + 2 * ℓ * q a) / (1 + q a) ^ 2
      field_simp at h1 ⊢; /-> h1 : r a * (I * (1 + q a) ^ 2 - (ℓ - 0) * 4 * q a + I * (1 + q a) ^ 2) = (1 + q a) * (1 - q a)  ⊢ r a * I * (1 + q a) ^ 2 * 2 = 1 - q a ^ 2 + r a * ℓ * q a * 2 ^ 2 -/ linear_combination h1)
  --> N E : ℕ → ℕ → ℝ;  El : ∀ (l : ℕ), l ≠ 0 → E l = N l;  E0 : ∀ (a : ℕ), E 0 a = ∑ l ∈ range m, N l a
  --> β : ∀ l < m, ∑ a ∈ range m, E l a = if l = 0 then 1 else 0
  --> zE : r 0 ^ 2 = 0 → ∀ a < m, r a ^ 2 * E 0 a = 0
  --> dM : DD m (fun l a => bf m (fun a b => ∫ (x : ℝ) in 0..ℓ, f a x * f b x) (N l) (N a)) tM fun l => if l = 0 then w0 else W l / δ l
  --> dK : DD m (fun l a => bf m (fun a b => ∫ (x : ℝ) in 0..ℓ, g a x * g b x) (E l) (E a)) tK W
  obtain ⟨τ, τ', sτ, cτ, dτ, τ0, τ1, lim⟩ := clamp hℓ
  --> τ τ' : ℕ → ℝ → ℝ;  sτ : ∀ (k : ℕ), ContDiff ℝ ∞ (τ k);  cτ : ∀ (k : ℕ), Continuous (τ' k)
  --> dτ : ∀ (k : ℕ) (x : ℝ), HasDerivAt (τ k) (τ' k x) x;  τ0 : ∀ (k : ℕ), ∀ x ≤ 0, τ k x = 0
  --> τ1 : ∀ᶠ (k : ℕ) in atTop, ∀ (x : ℝ), ℓ ≤ x → τ k x = ℓ
  --> lim : ∀ (H : ℝ × ℝ → ℝ), Continuous H → Tendsto (fun k => ∫ (x : ℝ) in 0..ℓ, H (τ k x, τ' k x)) atTop (𝓝 (∫ (x : ℝ) in 0..ℓ, H (x, 1)))
  let u : (ℕ → ℝ) → ℝ → ℝ := fun c x => ∑ a ∈ range m, c a * f a x
  let u' : (ℕ → ℝ) → ℝ → ℝ := fun c x => ∑ a ∈ range m, c a * g a x
  have su : ∀ c, ContDiff ℝ ∞ (u c) := fun c => ContDiff.sum fun a _ => contDiff_const.mul (sf a)
  have cu : ∀ c, Continuous (u c) := fun c => (su c).continuous
  have cu' : ∀ c, Continuous (u' c) := fun c => by fun_prop
  have eM := dM.eventually (B := fun k l a => ∫ x in 0..ℓ, u (N l) (τ k x) * u (N a) (τ k x)) fun l a => by
    --> l a : ℕ
    --> ⊢ Tendsto (fun k => ∫ (x : ℝ) in 0..ℓ, u (N l) (τ k x) * u (N a) (τ k x)) atTop (𝓝 (bf m (fun a b => ∫ (x : ℝ) in 0..ℓ, f a x * f b x) (N l) (N a)))
    rw [← gram_int m ℓ cf]; /-> ⊢ Tendsto … atTop (𝓝 (∫ (x : ℝ) in 0..ℓ, (∑ a ∈ range m, N l a * f a x) * ∑ a_1 ∈ range m, N a a_1 * f a_1 x)) -/ exact lim (fun p => u (N l) p.1 * u (N a) p.1) (by fun_prop)
  --> eM : ∀ᶠ (k : ℕ) in atTop, DD m (fun l a => ∫ (x : ℝ) in 0..ℓ, u (N l) (τ k x) * u (N a) (τ k x)) tM fun l => if l = 0 then w0 else W l / δ l
  have eK := dK.eventually (B := fun k l a => ∫ x in 0..ℓ, u' (E l) (τ k x) * τ' k x * (u' (E a) (τ k x) * τ' k x)) fun l a => by
    --> l a : ℕ
    --> ⊢ Tendsto (fun k => ∫ (x : ℝ) in 0..ℓ, u' (E l) (τ k x) * τ' k x * (u' (E a) (τ k x) * τ' k x)) atTop (𝓝 (bf m (fun a b => ∫ (x : ℝ) in 0..ℓ, g a x * g b x) (E l) (E a)))
    rw [← gram_int m ℓ cg]; /-> ⊢ Tendsto … atTop (𝓝 (∫ (x : ℝ) in 0..ℓ, (∑ a ∈ range m, E l a * g a x) * ∑ a_1 ∈ range m, E a a_1 * g a_1 x)) -/ simpa only [mul_one] using lim (fun p => u' (E l) p.1 * p.2 * (u' (E a) p.1 * p.2)) (by fun_prop)
  --> eK : ∀ᶠ (k : ℕ) in atTop, DD m (fun l a => ∫ (x : ℝ) in 0..ℓ, u' (E l) (τ k x) * τ' k x * (u' (E a) (τ k x) * τ' k x)) tK W
  obtain ⟨k, kM, kK, k1⟩ := (eM.and (eK.and τ1)).exists
  --> k : ℕ
  --> kM : DD m (fun l a => ∫ (x : ℝ) in 0..ℓ, u (N l) (τ k x) * u (N a) (τ k x)) tM fun l => if l = 0 then w0 else W l / δ l
  --> kK : DD m (fun l a => ∫ (x : ℝ) in 0..ℓ, u' (E l) (τ k x) * τ' k x * (u' (E a) (τ k x) * τ' k x)) tK W
  --> k1 : ∀ (x : ℝ), ℓ ≤ x → τ k x = ℓ
  have ck := (sτ k).continuous
  --> ck : Continuous (τ k)
  have ck' := cτ k
  --> ck' : Continuous (τ' k)
  refine ⟨fun l x => (if l = 0 then 1 else 0) + (if l = 0 then -1 else 1) * u (E l) (τ k x),
    fun l => contDiff_const.add (contDiff_const.mul ((su _).comp (sτ k))), fun l hl x hx => ?_,
    fun l _ x hx => by rw [k1 x hx, k1 ℓ le_rfl], fun h l _ => by simp [k1 ℓ le_rfl, u, fl _ h], fun h x => ?_, fun d => ?_, fun v0 v hv => ?_⟩
  --> l : ℕ;  hl : l < m;  x : ℝ;  hx : x ≤ 0
  --> ⊢ (if l = 0 then 1 else 0) + (if l = 0 then -1 else 1) * u (E l) (τ k x) = 0
  · have : u (E l) 0 = if l = 0 then 1 else 0 :=
      (sum_congr rfl fun a ha => by rw [f1 a (mem_range.1 ha) 0 (mul_zero _), mul_one]).trans (β l hl)
    rw [τ0 k x hx, this]; /-> ⊢ ((if l = 0 then 1 else 0) + (if l = 0 then -1 else 1) * if l = 0 then 1 else 0) = 0 -/ split_ifs <;> simp
  --> h : ev;  x : ℝ  ⊢ (if 0 = 0 then 1 else 0) + (if 0 = 0 then -1 else 1) * u (E 0) (τ k x) = 0
  · rw [if_pos h] at r0
    --> r0 : r 0 = 0
    have : u (E 0) (τ k x) = 1 := (sum_congr rfl fun a ha => by
      --> a : ℕ;  ha : a ∈ range m  ⊢ E 0 a * f a (τ k x) = E 0 a
      rcases mul_eq_zero.1 (zE (by simp [r0]) a (mem_range.1 ha)) with e | e
      --> e : r a ^ 2 = 0
      · rw [f1 a (mem_range.1 ha) _ (by simp at e; simp [e]), mul_one]
      --> e : E 0 a = 0
      · simp [e]).trans (β 0 hm)
    simp [this]
  --> d : ℕ → ℝ
  --> ⊢ ∫ (x : ℝ) in 0..ℓ, (∑ l ∈ range m, d l * deriv (fun x => (if l = 0 then 1 else 0) + (if l = 0 then -1 else 1) * u (E l) (τ k x)) x) ^ 2 ≤ ∑ l ∈ range m, W l * d l ^ 2
  · have := kK.le (by simp [mul_comm]) htK fun l => d l * if l = 0 then -1 else 1
    --> this : (bf m (fun l a => ∫ (x : ℝ) in 0..ℓ, u' (E l) (τ k x) * τ' k x * (u' (E a) (τ k x) * τ' k x)) (fun l => d l * if l = 0 then -1 else 1) fun l => d l * if l = 0 then -1 else 1) ≤ ∑ l ∈ range m, W l * (d l * if l = 0 then -1 else 1) ^ 2
    rw [← gram_int m ℓ (f := fun l x => u' (E l) (τ k x) * τ' k x) (by fun_prop)] at this
    --> this : ∫ (x : ℝ) in 0..ℓ, (∑ a ∈ range m, (d a * if a = 0 then -1 else 1) * (u' (E a) (τ k x) * τ' k x)) * ∑ a ∈ range m, (d a * if a = 0 then -1 else 1) * (u' (E a) (τ k x) * τ' k x) ≤ …
    refine le_of_eq_of_le ?_ (this.trans_eq (sum_congr rfl fun l _ => by split_ifs <;> ring))
    --> ⊢ … = ∫ (x : ℝ) in 0..ℓ, (∑ a ∈ range m, (d a * if a = 0 then -1 else 1) * (u' (E a) (τ k x) * τ' k x)) * ∑ a ∈ range m, (d a * if a = 0 then -1 else 1) * (u' (E a) (τ k x) * τ' k x)
    congr 1; ext x; rw [← sq]; congr 1; refine sum_congr rfl fun l _ => ?_
    --> x : ℝ;  l : ℕ;  x✝ : l ∈ range m  ⊢ … = (d l * if l = 0 then -1 else 1) * (u' (E l) (τ k x) * τ' k x)
    have du : HasDerivAt (u (E l)) (u' (E l) (τ k x)) (τ k x) := HasDerivAt.fun_sum fun a _ => (df a _).const_mul _
    rw [mul_assoc]; congr 1
    --> ⊢ … = (if l = 0 then -1 else 1) * (u' (E l) (τ k x) * τ' k x)
    exact (((du.comp x (dτ k x)).const_mul _).const_add _).deriv
  --> v0 : ℝ;  v : ℕ → ℝ;  hv : v 0 = 0
  --> ⊢ ∫ (x : ℝ) in 0..ℓ, (v0 + ∑ l ∈ range m, (v l - v0) * ((if l = 0 then 1 else 0) + (if l = 0 then -1 else 1) * u (E l) (τ k x))) ^ 2 ≤ w0 * v0 ^ 2 + ∑ l ∈ range m, W l / δ l * v l ^ 2
  · have := kM.le (by simp [mul_comm]) htM fun l => if l = 0 then v0 else v l
    --> this : (bf m (fun l a => ∫ (x : ℝ) in 0..ℓ, u (N l) (τ k x) * u (N a) (τ k x)) (fun l => if l = 0 then v0 else v l) fun l => if l = 0 then v0 else v l) ≤ ∑ l ∈ range m, (if l = 0 then w0 else W l / δ l) * (if l = 0 then v0 else v l) ^ 2
    rw [← gram_int m ℓ (f := fun l x => u (N l) (τ k x)) (by fun_prop)] at this
    --> this : ∫ (x : ℝ) in 0..ℓ, (∑ a ∈ range m, (if a = 0 then v0 else v a) * u (N a) (τ k x)) * ∑ a ∈ range m, (if a = 0 then v0 else v a) * u (N a) (τ k x) ≤ …
    have uE : ∀ x, u (E 0) x = ∑ l ∈ range m, u (N l) x := fun x => by simp only [u, E0, sum_mul]; /-> x : ℝ  ⊢ ∑ x_1 ∈ range m, ∑ i ∈ range m, N i x_1 * f x_1 x = ∑ x_1 ∈ range m, ∑ a ∈ range m, N x_1 a * f a x -/ exact sum_comm
    clear_value u
    obtain ⟨n, rfl⟩ := Nat.exists_eq_succ_of_ne_zero hm.ne'
    --> n : ℕ;  hm : 0 < n.succ;  hq : ∀ a < n.succ, q a = (if ev then 1 else -1) * Real.exp (-(2 * r a * ℓ))
    --> mono : ∀ l < n.succ - 1, r l < r (l + 1) ∧ δ l < δ (l + 1);  htM : ∀ l < n.succ, 0 < tM l
    --> htK : ∀ l < n.succ, 0 < tK l;  D : StarData n.succ (fun a => r a ^ 2) δ … … W tM tK w0
    --> mr : StrictMonoOn r ↑(range n.succ);  mδ : StrictMonoOn δ ↑(range n.succ)
    --> rr : ∀ a < n.succ, r 0 ≤ r a;  rn : ∀ a < n.succ, 0 ≤ r a;  q1 : ∀ a < n.succ, 1 + q a ≠ 0
    --> f1 : ∀ a < n.succ, ∀ (x : ℝ), r a * x = 0 → f a x = 1;  hG : ∀ a < n.succ, ∀ b < n.succ, …
    --> E0 : ∀ (a : ℕ), E 0 a = ∑ l ∈ range n.succ, N l a
    --> β : ∀ l < n.succ, ∑ a ∈ range n.succ, E l a = if l = 0 then 1 else 0
    --> zE : r 0 ^ 2 = 0 → ∀ a < n.succ, r a ^ 2 * E 0 a = 0
    --> dM : DD n.succ (fun l a => bf n.succ … (N l) (N a)) tM …
    --> dK : DD n.succ (fun l a => bf n.succ (fun a b => ∫ (x : ℝ) in 0..ℓ, g a x * g b x) (E l) (E a)) tK W
    --> eM : ∀ᶠ (k : ℕ) in atTop, DD n.succ … tM …;  eK : ∀ᶠ (k : ℕ) in atTop, DD n.succ … tK W
    --> kM : DD n.succ … tM …
    --> kK : DD n.succ (fun l a => ∫ (x : ℝ) in 0..ℓ, u' (E l) (τ k x) * τ' k x * (u' (E a) (τ k x) * τ' k x)) tK W
    --> this : ∫ (x : ℝ) in 0..ℓ, (∑ a ∈ range n.succ, …) * ∑ a ∈ range n.succ, … ≤ ∑ l ∈ range n.succ, …
    --> uE : ∀ (x : ℝ), u (E 0) x = ∑ l ∈ range n.succ, u (N l) x
    --> ⊢ ∫ (x : ℝ) in 0..ℓ, (v0 + ∑ l ∈ range n.succ, …) ^ 2 ≤ w0 * v0 ^ 2 + ∑ l ∈ range n.succ, W l / δ l * v l ^ 2
    refine le_of_eq_of_le ?_ (this.trans_eq (by simp [sum_range_succ', hv]; /-> ⊢ ∑ x ∈ range n, W (x + 1) / δ (x + 1) * v (x + 1) ^ 2 + w0 * v0 ^ 2 = w0 * v0 ^ 2 + ∑ x ∈ range n, W (x + 1) / δ (x + 1) * v (x + 1) ^ 2 -/ ring))
    --> ⊢ … = ∫ (x : ℝ) in 0..ℓ, (∑ a ∈ range n.succ, (if a = 0 then v0 else v a) * u (N a) (τ k x)) * ∑ a ∈ range n.succ, (if a = 0 then v0 else v a) * u (N a) (τ k x)
    congr 1; ext x; rw [← sq]; congr 1
    --> x : ℝ
    --> ⊢ v0 + ∑ l ∈ range n.succ, (v l - v0) * ((if l = 0 then 1 else 0) + (if l = 0 then -1 else 1) * u (E l) (τ k x)) = ∑ a ∈ range n.succ, (if a = 0 then v0 else v a) * u (N a) (τ k x)
    simp [sum_range_succ', hv, El, uE, sub_mul, ← mul_sum]; /-> ⊢ v0 + (∑ x_1 ∈ range n, v (x_1 + 1) * u (N (x_1 + 1)) (τ k x) - v0 * (∑ k_1 ∈ range n, u (N (k_1 + 1)) (τ k x) + (1 + (-u (N 0) (τ k x) + -∑ k_1 ∈ range n, u (N (k_1 + 1)) (τ k x))))) = ∑ x_1 ∈ range n, v (x_1 + 1) * u (N (x_1 + 1)) (τ k x) + v0 * u (N 0) (τ k x) -/ ring

/-- A star's edges can be spread over a longer list. -/
lemma Star.spread {m ℓ ev δ W w0 η} (S : Star m 0 ℓ ev δ W w0 η) (hm : 0 < m) {n : ℕ} (P : ℕ → Prop) [DecidablePred P]
    {idx pos : ℕ → ℕ} {δ' : ℕ → ℝ} (h1 : ∀ j < n, P j → idx j < m ∧ pos (idx j) = j ∧ δ' j = δ (idx j))
    (h2 : ∀ l < m, pos l < n ∧ P (pos l) ∧ idx (pos l) = l) :
    Star n (pos 0) ℓ ev δ' (fun j => if P j then W (idx j) else 0) w0 fun j => if P j then η (idx j) else 0 := by
  have key : ∀ F : ℕ → ℝ, (∀ j, ¬P j → F j = 0) → ∑ j ∈ range n, F j = ∑ l ∈ range m, F (pos l) := fun F hF => by
    --> F : ℕ → ℝ;  hF : ∀ (j : ℕ), ¬P j → F j = 0  ⊢ ∑ j ∈ range n, F j = ∑ l ∈ range m, F (pos l)
    refine (sum_of_injOn pos (fun a ha b hb h => ?_) (fun l hl => by simpa using (h2 l (by simpa using hl)).1) (fun j hj h => hF j fun p => h ?_) fun _ _ => rfl).symm
    --> a : ℕ;  ha : a ∈ ↑(range m);  b : ℕ;  hb : b ∈ ↑(range m);  h : pos a = pos b  ⊢ a = b
    · rw [← (h2 a (by simpa using ha)).2.2, h, (h2 b (by simpa using hb)).2.2]
    --> j : ℕ;  hj : j ∈ range n;  h : j ∉ pos '' ↑(range m);  p : P j  ⊢ j ∈ pos '' ↑(range m)
    · exact ⟨idx j, by simpa using (h1 j (mem_range.1 hj) p).1, (h1 j (mem_range.1 hj) p).2.1⟩
  have h3 : ∀ l < m, P (pos l) := fun l h => (h2 l h).2.1
  have h4 : ∀ l < m, idx (pos l) = l := fun l h => (h2 l h).2.2
  have h5 : ∀ l < m, δ' (pos l) = δ l := fun l h => by rw [(h1 _ (h2 l h).1 (h3 l h)).2.2, h4 l h]
  refine ⟨fun j => ?_, fun j hj x hx => ?_, fun j hj x hx => ?_, fun h j hj => ?_, fun h x => by simp [h3 0 hm, h4 0 hm, S.neu h],
    fun d => ?_, fun v0 v hv => ?_⟩
  --> j : ℕ  ⊢ ContDiff ℝ ∞ (if P j then η (idx j) else 0)
  · split_ifs; /-> h✝ : P j  ⊢ ContDiff ℝ ∞ (η (idx j)) -/ exacts [S.smooth _, contDiff_const]
  --> j : ℕ;  hj : j < n;  x : ℝ;  hx : x ≤ 0  ⊢ (if P j then η (idx j) else 0) x = 0
  · split_ifs with p; /-> p : P j  ⊢ η (idx j) x = 0 -/ exacts [S.left _ (h1 j hj p).1 x hx, rfl]
  --> j : ℕ;  hj : j < n;  x : ℝ;  hx : ℓ ≤ x
  --> ⊢ (if P j then η (idx j) else 0) x = (if P j then η (idx j) else 0) ℓ
  · split_ifs with p; /-> p : P j  ⊢ η (idx j) x = η (idx j) ℓ -/ exacts [S.right _ (h1 j hj p).1 x hx, rfl]
  --> h : ¬ev;  j : ℕ;  hj : j < n  ⊢ (if P j then η (idx j) else 0) ℓ = if j = pos 0 then 1 else 0
  · by_cases p : P j
    --> p : P j
    · rw [if_pos p, S.dir h _ (h1 j hj p).1]
      --> ⊢ (if idx j = 0 then 1 else 0) = if j = pos 0 then 1 else 0
      exact if_congr ⟨fun e => by rw [← e, (h1 j hj p).2.1], fun e => by rw [e, h4 0 hm]⟩ rfl rfl
    --> p : ¬P j
    · rw [if_neg p, if_neg fun e : j = pos 0 => p (e ▸ h3 0 hm)]; /-> ⊢ 0 ℓ = 0 -/ rfl
  --> d : ℕ → ℝ
  --> ⊢ ∫ (x : ℝ) in 0..ℓ, (∑ l ∈ range n, d l * deriv (if P l then η (idx l) else 0) x) ^ 2 ≤ ∑ l ∈ range n, (if P l then W (idx l) else 0) * d l ^ 2
  · refine le_of_eq_of_le ?_ ((S.K fun l => d (pos l)).trans_eq ?_)
    --> ⊢ … = ∫ (x : ℝ) in 0..ℓ, (∑ l ∈ range m, d (pos l) * deriv (η l) x) ^ 2
    · congr 1; ext x; rw [key _ (by simp +contextual)]; congr 1
      --> x : ℝ
      --> ⊢ ∑ l ∈ range m, d (pos l) * deriv (if P (pos l) then η (idx (pos l)) else 0) x = ∑ l ∈ range m, d (pos l) * deriv (η l) x
      exact sum_congr rfl (by simp +contextual [h3, h4])
    --> ⊢ ∑ l ∈ range m, W l * d (pos l) ^ 2 = ∑ l ∈ range n, (if P l then W (idx l) else 0) * d l ^ 2
    · rw [key _ (by simp +contextual)]; /-> ⊢ ∑ l ∈ range m, W l * d (pos l) ^ 2 = ∑ l ∈ range m, (if P (pos l) then W (idx (pos l)) else 0) * d (pos l) ^ 2 -/ exact sum_congr rfl (by simp +contextual [h3, h4])
  --> v0 : ℝ;  v : ℕ → ℝ;  hv : v (pos 0) = 0
  --> ⊢ ∫ (x : ℝ) in 0..ℓ, (v0 + ∑ l ∈ range n, (v l - v0) * (if P l then η (idx l) else 0) x) ^ 2 ≤ w0 * v0 ^ 2 + ∑ l ∈ range n, (if P l then W (idx l) else 0) / δ' l * v l ^ 2
  · refine le_of_eq_of_le ?_ ((S.M v0 (fun l => v (pos l)) hv).trans_eq ?_)
    --> ⊢ … = ∫ (x : ℝ) in 0..ℓ, (v0 + ∑ l ∈ range m, (v (pos l) - v0) * η l x) ^ 2
    · congr 1; ext x; rw [key _ (by simp +contextual)]; congr 2
      --> x : ℝ  ⊢ ∑ l ∈ range m, (v (pos l) - v0) * (if P (pos l) then η (idx (pos l)) else 0) x = …
      exact sum_congr rfl (by simp +contextual [h3, h4])
    --> ⊢ w0 * v0 ^ 2 + ∑ l ∈ range m, W l / δ l * v (pos l) ^ 2 = …
    · rw [key _ (by simp +contextual)]; congr 1; /-> ⊢ … = ∑ l ∈ range m, (if P (pos l) then W (idx (pos l)) else 0) / δ' (pos l) * v (pos l) ^ 2 -/ exact sum_congr rfl (by simp +contextual [h3, h4, h5])

end Cap
end

/-! # One axis: an inside and an outside star, joined and reflected -/
noncomputable section
namespace Cap
open Finset Filter Topology
open scoped ContDiff

/-- The Gram matrix of the `f i` is at most the diagonal matrix `2 * a`. -/
structure Bd (n : ℕ) (f : ℕ → ℝ → ℝ) (a : ℕ → ℝ) (R : ℝ) : Prop where
  smooth : ∀ i, ContDiff ℝ ∞ (f i)
  supp : ∀ i < n, ∀ x, R < |x| → f i x = 0
  le : ∀ v : ℕ → ℝ, ∫ x, (∑ i ∈ range n, v i * f i x) ^ 2 ≤ 2 * ∑ i ∈ range n, a i * v i ^ 2

lemma Bd.of {n f a R} (h : ∀ i, ContDiff ℝ ∞ (f i)) (h' : ∀ v : ℕ → ℝ, (∀ x, R < |x| → ∑ i ∈ range n, v i * f i x = 0) ∧
    ∫ x, (∑ i ∈ range n, v i * f i x) ^ 2 ≤ 2 * ∑ i ∈ range n, a i * v i ^ 2) : Bd n f a R :=
  ⟨h, fun i hi x hx => by simpa [hi] using (h' fun j => if j = i then 1 else 0).1 x hx, fun v => (h' v).2⟩

lemma Bd.nonneg {n f a R} (h : Bd n f a R) {i} (hi : i ∈ range n) : 0 ≤ a i := by
  simpa [mem_range.1 hi] using (integral_nonneg fun _ => sq_nonneg _).trans (h.le fun j => if j = i then 1 else 0)

lemma flat {f : ℝ → ℝ} (hf : ContDiff ℝ ∞ f) {s : Set ℝ} (hs : UniqueDiffOn ℝ s) {c : ℝ} (h : ∀ x ∈ s, f x = c) {x} (hx : x ∈ s) :
    deriv f x = 0 :=
  (hs x hx).eq_deriv _ (hf.differentiable (by simp) x).hasDerivAt.hasDerivWithinAt ((hasDerivWithinAt_const x s c).congr_of_mem h hx)

lemma fold {F A B : ℝ → ℝ} {h R : ℝ} (hh : 0 < h) (hR : 0 < R) (cF : Continuous F) (ev : ∀ x, F (-x) ^ 2 = F x ^ 2)
    (hA : ∀ x, 0 ≤ x → x ≤ h → F x = A (h - x)) (hB : ∀ x, h ≤ x → F x = B (x - h)) (B0 : ∀ x, R ≤ x → B x = 0) :
    (∀ x, R + h < |x| → F x = 0) ∧ ∫ x, F x ^ 2 = 2 * ((∫ x in 0..R, B x ^ 2) + ∫ x in 0..h, A x ^ 2) := by
  have ab : ∀ x, F |x| ^ 2 = F x ^ 2 := fun x => by rcases abs_choice x with e | e <;> simp [e, ev]
  have z : ∀ x, R + h < x → F x = 0 := fun x hx => by rw [hB x (by linarith), B0 _ (by linarith)]
  refine ⟨fun x hx => by simpa [z _ hx] using (ab x).symm, ?_⟩
  --> ⊢ ∫ (x : ℝ), F x ^ 2 = 2 * ((∫ (x : ℝ) in 0..R, B x ^ 2) + ∫ (x : ℝ) in 0..h, A x ^ 2)
  have := integral_comp_abs (f := fun x => F x ^ 2)
  --> this : ∫ (x : ℝ), F |x| ^ 2 = 2 * ∫ (x : ℝ) in Set.Ioi 0, F x ^ 2
  simp only [ab] at this
  --> this : ∫ (x : ℝ), F x ^ 2 = 2 * ∫ (x : ℝ) in Set.Ioi 0, F x ^ 2
  rw [this, setIntegral_eq_of_subset_of_forall_sdiff_eq_zero (s := Set.Ioc 0 (R + h)) measurableSet_Ioi Set.Ioc_subset_Ioi_self
    (fun x hx => by simp [z x (not_le.1 fun e => hx.2 ⟨hx.1, e⟩)]), ← intervalIntegral.integral_of_le (by linarith),
    ← intervalIntegral.integral_add_adjacent_intervals (b := h) (Continuous.intervalIntegrable (by fun_prop) _ _) (Continuous.intervalIntegrable (by fun_prop) _ _), add_comm]
  --> ⊢ 2 * ((∫ (x : ℝ) in h..R + h, F x ^ 2) + ∫ (x : ℝ) in 0..h, F x ^ 2) = …
  congr 2
  --> ⊢ ∫ (x : ℝ) in h..R + h, F x ^ 2 = ∫ (x : ℝ) in 0..R, B x ^ 2
  · rw [intervalIntegral.integral_congr (g := fun x => B (x - h) ^ 2) fun x hx => by
      --> x : ℝ;  hx : x ∈ Set.uIcc h (R + h)  ⊢ F x ^ 2 = (fun x => B (x - h) ^ 2) x
      rw [Set.uIcc_of_le (by linarith)] at hx; simp [hB x hx.1], intervalIntegral.integral_comp_sub_right (fun x => B x ^ 2)]; /-> ⊢ ∫ (x : ℝ) in h - h..R + h - h, B x ^ 2 = ∫ (x : ℝ) in 0..R, B x ^ 2 -/ simp
  --> ⊢ ∫ (x : ℝ) in 0..h, F x ^ 2 = ∫ (x : ℝ) in 0..h, A x ^ 2
  · rw [intervalIntegral.integral_congr (g := fun x => A (h - x) ^ 2) fun x hx => by
      --> x : ℝ;  hx : x ∈ Set.uIcc 0 h  ⊢ F x ^ 2 = (fun x => A (h - x) ^ 2) x
      rw [Set.uIcc_of_le hh.le] at hx; simp [hA x hx.1 hx.2], intervalIntegral.integral_comp_sub_left (fun x => A x ^ 2)]; /-> ⊢ ∫ (x : ℝ) in h - h..h - 0, A x ^ 2 = ∫ (x : ℝ) in 0..h, A x ^ 2 -/ simp

/-- The masses of the nodes. Node `n` is the centre, on the conductor's surface. -/
def mw (n : ℕ) (δ W : ℕ → ℝ) (w0 : ℝ) (j : ℕ) : ℝ := if j < n then W j / δ j else w0

structure Axis (n : ℕ) (δ W : ℕ → ℝ) (w0 R : ℝ) (N e : ℕ → ℝ → ℝ) : Prop where
  node : Bd (n + 1) N (mw n δ W w0) R
  edge : Bd n e W R
  der : ∀ v : ℕ → ℝ, (∀ j < n, δ j = 0 → v j = 0) → ∀ x,
    ∑ j ∈ range (n + 1), v j * deriv (N j) x = ∑ j ∈ range n, (v j - v n) * e j x

def IsEven (n : ℕ) (I : ℕ → Prop) (h : ℝ) (N : ℕ → ℝ → ℝ) : Prop :=
  ∀ x, |x| ≤ h → ∑ j ∈ range (n + 1), N j x = 1 ∧ ∀ j < n, ¬I j → N j x = 0

def IsOdd (n : ℕ) (I : ℕ → Prop) (h : ℝ) (g : ℕ) (e : ℕ → ℝ → ℝ) : Prop :=
  ∀ j < n, I j → (∀ x, h < |x| → e j x = 0) ∧ ∫ x, e j x = if j = g then -2 else 0

theorem axis_exists {n go gi R h ev δ Wo Wi wo wi o i} (O : Star n go R False δ Wo wo o) (I : Star n gi h ev δ Wi wi i)
    (hh : 0 < h) (hR : 0 < R) (ho : go < n) (hi : gi < n) (δo : δ go = 0) (δi : δ gi = 0)
    (zi : ev → ∀ j < n, δ j = 0 → i j = 0) :
    ∃ N e, Axis n δ (fun j => Wo j + Wi j) (wo + wi) (R + h) N e ∧
      (ev → IsEven n (fun j => i j ≠ 0 ∧ δ j ≠ 0) h N) ∧ (¬ev → IsOdd n (fun j => o j = 0) h gi e) := by
  classical
  obtain ⟨σ, hσ⟩ : ∃ σ : ℝ, σ = if ev then 1 else -1 := ⟨_, rfl⟩
  have so := O.smooth
  --> so : ∀ (l : ℕ), ContDiff ℝ ∞ (o l)
  have si := I.smooth
  --> si : ∀ (l : ℕ), ContDiff ℝ ∞ (i l)
  have so' : ∀ j, ContDiff ℝ ∞ (deriv (o j)) := fun j => (contDiff_infty_iff_deriv.1 (so j)).2
  have si' : ∀ j, ContDiff ℝ ∞ (deriv (i j)) := fun j => (contDiff_infty_iff_deriv.1 (si j)).2
  have ol : ∀ j < n, ∀ x ≤ 0, deriv (o j) x = 0 := fun j hj x hx => flat (so j) (uniqueDiffOn_Iic 0) (O.left j hj) hx
  have il : ∀ j < n, ∀ x ≤ 0, deriv (i j) x = 0 := fun j hj x hx => flat (si j) (uniqueDiffOn_Iic 0) (I.left j hj) hx
  have or : ∀ j < n, ∀ x, R ≤ x → deriv (o j) x = 0 := fun j hj x hx => flat (so j) (uniqueDiffOn_Ici R) (O.right j hj) hx
  have ir : ∀ j < n, ∀ x, h ≤ x → deriv (i j) x = 0 := fun j hj x hx => flat (si j) (uniqueDiffOn_Ici h) (I.right j hj) hx
  let η : ℕ → ℝ → ℝ := fun j x => o j (x - h) + i j (h - x) + σ * (o j (-x - h) + i j (h + x) - i j h)
  let e : ℕ → ℝ → ℝ := fun j x => deriv (o j) (x - h) - deriv (i j) (h - x) + σ * (deriv (i j) (h + x) - deriv (o j) (-x - h))
  have sη : ∀ j, ContDiff ℝ ∞ (η j) := fun j => by have := so j; have := si j; /-> j : ℕ;  this✝ : ContDiff ℝ ∞ (o j);  this : ContDiff ℝ ∞ (i j)  ⊢ ContDiff ℝ ∞ (η j) -/ fun_prop
  have se : ∀ j, ContDiff ℝ ∞ (e j) := fun j => (((so' j).comp (by fun_prop)).sub ((si' j).comp (by fun_prop))).add
    (contDiff_const.mul (((si' j).comp (by fun_prop)).sub ((so' j).comp (by fun_prop))))
  have cη := fun j => (sη j).continuous
  --> cη : ∀ (j : ℕ), Continuous (η j)
  have ce := fun j => (se j).continuous
  --> ce : ∀ (j : ℕ), Continuous (e j)
  have dη : ∀ j x, HasDerivAt (η j) (e j x) x := fun j x => by
    --> j : ℕ;  x : ℝ  ⊢ HasDerivAt (η j) (e j x) x
    have a := fun y => ((so j).differentiable (by simp) y).hasDerivAt
    --> a : ∀ (y : ℝ), HasDerivAt (o j) (deriv (o j) y) y
    have b := fun y => ((si j).differentiable (by simp) y).hasDerivAt
    --> b : ∀ (y : ℝ), HasDerivAt (i j) (deriv (i j) y) y
    exact ((((a _).comp x ((hasDerivAt_id' x).sub_const h)).fun_add ((b _).comp x ((hasDerivAt_id' x).const_sub h))).fun_add
      (((((a _).comp x ((hasDerivAt_id' x).fun_neg.sub_const h)).fun_add ((b _).comp x ((hasDerivAt_id' x).const_add h))).sub_const (i j h)).const_mul σ)).congr_deriv (by simp only [e]; /-> ⊢ deriv (o j) (x - h) * 1 + deriv (i j) (h - x) * -1 + σ * (deriv (o j) (-x - h) * -1 + deriv (i j) (h + x) * 1) = deriv (o j) (x - h) - deriv (i j) (h - x) + σ * (deriv (i j) (h + x) - deriv (o j) (-x - h)) -/ ring)
  have ηp : ∀ j < n, ∀ x, 0 ≤ x → η j x = o j (x - h) + i j (h - x) := fun j hj x hx => by
    --> j : ℕ;  hj : j < n;  x : ℝ;  hx : 0 ≤ x  ⊢ η j x = o j (x - h) + i j (h - x)
    simp [η, O.left j hj (-x - h) (by linarith), I.right j hj (h + x) (by linarith)]
  have ep : ∀ j < n, ∀ x, 0 ≤ x → e j x = deriv (o j) (x - h) - deriv (i j) (h - x) := fun j hj x hx => by
    --> j : ℕ;  hj : j < n;  x : ℝ;  hx : 0 ≤ x  ⊢ e j x = deriv (o j) (x - h) - deriv (i j) (h - x)
    simp [e, ol j hj (-x - h) (by linarith), ir j hj (h + x) (by linarith)]
  have ηn : ∀ j x, η j (-x) = σ * η j x + (1 - σ) * i j h := fun j x => by
    --> j : ℕ;  x : ℝ  ⊢ η j (-x) = σ * η j x + (1 - σ) * i j h
    simp only [η, hσ, neg_neg, sub_neg_eq_add, ← sub_eq_add_neg]; /-> ⊢ o j (-x - h) + i j (h + x) + (if ev then 1 else -1) * (o j (x - h) + i j (h - x) - i j h) = (if ev then 1 else -1) * (o j (x - h) + i j (h - x) + (if ev then 1 else -1) * (o j (-x - h) + i j (h + x) - i j h)) + (1 - if ev then 1 else -1) * i j h -/ split_ifs <;> ring
  have en : ∀ j x, e j (-x) = e j x * -σ := fun j x => by
    --> j : ℕ;  x : ℝ  ⊢ e j (-x) = e j x * -σ
    simp only [e, hσ, neg_neg, sub_neg_eq_add, ← sub_eq_add_neg]; /-> ⊢ deriv (o j) (-x - h) - deriv (i j) (h + x) + (if ev then 1 else -1) * (deriv (i j) (h - x) - deriv (o j) (x - h)) = (deriv (o j) (x - h) - deriv (i j) (h - x) + (if ev then 1 else -1) * (deriv (i j) (h + x) - deriv (o j) (-x - h))) * -if ev then 1 else -1 -/ split_ifs <;> ring
  have η0 : ∀ j < n, i j = 0 → ∀ x, |x| ≤ h → η j x = 0 := fun j hj z x hx => by
    --> j : ℕ;  hj : j < n;  z : i j = 0;  x : ℝ;  hx : |x| ≤ h  ⊢ η j x = 0
    rw [abs_le] at hx; /-> hx : -h ≤ x ∧ x ≤ h -/ simp [η, z, O.left j hj (-x - h) (by linarith), O.left j hj (x - h) (by linarith)]
  clear_value η e
  let N : ℕ → ℝ → ℝ := fun j x => if j < n then (if δ j = 0 then 0 else 1) * η j x else 1 - ∑ l ∈ range n, η l x
  have sN : ∀ j, ContDiff ℝ ∞ (N j) := fun j => by
    --> j : ℕ  ⊢ ContDiff ℝ ∞ (N j)
    by_cases hj : j < n <;> simp only [N, hj, if_true, if_false]
    --> hj : j < n  ⊢ ContDiff ℝ ∞ fun x => (if δ j = 0 then 0 else 1) * η j x
    exacts [contDiff_const.mul (sη j), contDiff_const.sub (ContDiff.sum fun l _ => sη l)]
  have hN : ∀ (v : ℕ → ℝ) x, ∑ j ∈ range (n + 1), v j * N j x = v n + ∑ j ∈ range n, ((if δ j = 0 then 0 else v j) - v n) * η j x := fun v x => by
    --> v : ℕ → ℝ;  x : ℝ
    --> ⊢ ∑ j ∈ range (n + 1), v j * N j x = v n + ∑ j ∈ range n, ((if δ j = 0 then 0 else v j) - v n) * η j x
    rw [sum_range_succ, sum_congr rfl (g := fun j => (if δ j = 0 then 0 else v j) * η j x) (by simp +contextual [N])]
    --> ⊢ ∑ j ∈ range n, (if δ j = 0 then 0 else v j) * η j x + v n * N n x = …
    simp only [N, lt_irrefl, if_false, sub_mul, sum_sub_distrib, ← mul_sum]; /-> ⊢ … + v n * (1 - ∑ l ∈ range n, η l x) = v n + (∑ x_1 ∈ range n, (if δ x_1 = 0 then 0 else v x_1) * η x_1 x - v n * ∑ l ∈ range n, η l x) -/ ring
  refine ⟨N, e, ⟨.of sN fun v => ?_, .of se fun d => ?_, fun v hv x => ?_⟩, fun _ x hx => ⟨?_, fun j hj p => ?_⟩, fun od j hj z => ?_⟩
  --> v : ℕ → ℝ
  --> ⊢ (∀ (x : ℝ), R + h < |x| → ∑ i ∈ range (n + 1), v i * N i x = 0) ∧ ∫ (x : ℝ), (∑ i ∈ range (n + 1), v i * N i x) ^ 2 ≤ 2 * ∑ i ∈ range (n + 1), mw n δ (fun j => Wo j + Wi j) (wo + wi) i * v i ^ 2
  · simp only [hN]
    --> ⊢ (∀ (x : ℝ), R + h < |x| → v n + ∑ j ∈ range n, ((if δ j = 0 then 0 else v j) - v n) * η j x = 0) ∧ ∫ (x : ℝ), (v n + ∑ j ∈ range n, ((if δ j = 0 then 0 else v j) - v n) * η j x) ^ 2 ≤ …
    obtain ⟨u, hu⟩ : ∃ u : ℕ → ℝ, ∀ j, (if δ j = 0 then 0 else v j) = u j := ⟨_, fun _ => rfl⟩
    have uo : u go = 0 := by simp [← hu, δo]
    have ui : u gi = 0 := by simp [← hu, δi]
    simp only [hu]
    --> ⊢ (∀ (x : ℝ), R + h < |x| → v n + ∑ x_1 ∈ range n, (u x_1 - v n) * η x_1 x = 0) ∧ ∫ (x : ℝ), (v n + ∑ x_1 ∈ range n, (u x_1 - v n) * η x_1 x) ^ 2 ≤ …
    refine (fold (F := fun x => v n + ∑ j ∈ range n, (u j - v n) * η j x) (A := fun x => v n + ∑ j ∈ range n, (u j - v n) * i j x)
      (B := fun x => v n + ∑ j ∈ range n, (u j - v n) * o j x) hh hR (by fun_prop) (fun x => ?_) (fun x a b => ?_) (fun x a => ?_) fun x a => ?_).imp_right fun E => ?_
    --> x : ℝ
    --> ⊢ (v n + ∑ j ∈ range n, (u j - v n) * η j (-x)) ^ 2 = (v n + ∑ j ∈ range n, (u j - v n) * η j x) ^ 2
    · by_cases p : ev
      --> p : ev
      · simp [ηn, hσ, p]
      --> p : ¬ev
      rw [sum_congr rfl fun j hj => by rw [ηn, I.dir p j (mem_range.1 hj), mul_add], sum_add_distrib]
      --> ⊢ (v n + (∑ x_1 ∈ range n, (u x_1 - v n) * (σ * η x_1 x) + ∑ x ∈ range n, (u x - v n) * ((1 - σ) * if x = gi then 1 else 0))) ^ 2 = …
      simp [hσ, p, hi, ui]; /-> ⊢ (v n + (-∑ x_1 ∈ range n, (u x_1 - v n) * η x_1 x + -(v n * (1 + 1)))) ^ 2 = … -/ ring
    --> x : ℝ;  a : 0 ≤ x;  b : x ≤ h
    --> ⊢ v n + ∑ j ∈ range n, (u j - v n) * η j x = v n + ∑ j ∈ range n, (u j - v n) * i j (h - x)
    · congr 1; /-> ⊢ ∑ j ∈ range n, (u j - v n) * η j x = ∑ j ∈ range n, (u j - v n) * i j (h - x) -/ exact sum_congr rfl fun j hj => by rw [ηp j (mem_range.1 hj) x a, O.left j (mem_range.1 hj) _ (by linarith), zero_add]
    --> x : ℝ;  a : h ≤ x
    --> ⊢ v n + ∑ j ∈ range n, (u j - v n) * η j x = v n + ∑ j ∈ range n, (u j - v n) * o j (x - h)
    · congr 1; /-> ⊢ ∑ j ∈ range n, (u j - v n) * η j x = ∑ j ∈ range n, (u j - v n) * o j (x - h) -/ exact sum_congr rfl fun j hj => by rw [ηp j (mem_range.1 hj) x (by linarith), I.left j (mem_range.1 hj) _ (by linarith), add_zero]
    --> x : ℝ;  a : R ≤ x  ⊢ v n + ∑ j ∈ range n, (u j - v n) * o j x = 0
    · rw [sum_congr rfl fun j hj => by rw [O.right j (mem_range.1 hj) x a, O.dir id j (mem_range.1 hj)]]; /-> ⊢ (v n + ∑ j ∈ range n, (u j - v n) * if j = go then 1 else 0) = 0 -/ simp [ho, uo]
    --> E : ∫ (x : ℝ), (v n + ∑ j ∈ range n, (u j - v n) * η j x) ^ 2 = 2 * ((∫ (x : ℝ) in 0..R, (v n + ∑ j ∈ range n, (u j - v n) * o j x) ^ 2) + ∫ (x : ℝ) in 0..h, (v n + ∑ j ∈ range n, (u j - v n) * i j x) ^ 2)
    --> ⊢ ∫ (x : ℝ), (v n + ∑ x_1 ∈ range n, (u x_1 - v n) * η x_1 x) ^ 2 ≤ 2 * ∑ i ∈ range (n + 1), mw n δ (fun j => Wo j + Wi j) (wo + wi) i * v i ^ 2
    rw [E]; gcongr 2 * ?_
    --> ⊢ (∫ (x : ℝ) in 0..R, (v n + ∑ j ∈ range n, (u j - v n) * o j x) ^ 2) + ∫ (x : ℝ) in 0..h, (v n + ∑ j ∈ range n, (u j - v n) * i j x) ^ 2 ≤ …
    refine (add_le_add (O.M _ u uo) (I.M _ u ui)).trans_eq ?_
    --> ⊢ wo * v n ^ 2 + ∑ l ∈ range n, Wo l / δ l * u l ^ 2 + (wi * v n ^ 2 + ∑ l ∈ range n, Wi l / δ l * u l ^ 2) = …
    rw [sum_range_succ, sum_congr rfl (f := fun j => mw _ _ _ _ j * _) (g := fun j => Wo j / δ j * u j ^ 2 + Wi j / δ j * u j ^ 2) fun j hj => by
      --> j : ℕ;  hj : j ∈ range n
      --> ⊢ mw n δ (fun j => Wo j + Wi j) (wo + wi) j * v j ^ 2 = Wo j / δ j * u j ^ 2 + Wi j / δ j * u j ^ 2
      by_cases p : δ j = 0 <;> simp [mw, mem_range.1 hj, ← hu, p]; ring, sum_add_distrib]
    --> ⊢ … = ∑ x ∈ range n, Wo x / δ x * u x ^ 2 + ∑ x ∈ range n, Wi x / δ x * u x ^ 2 + mw n δ (fun j => Wo j + Wi j) (wo + wi) n * v n ^ 2
    simp [mw]; /-> ⊢ … = ∑ l ∈ range n, Wo l / δ l * u l ^ 2 + ∑ l ∈ range n, Wi l / δ l * u l ^ 2 + (wo + wi) * v n ^ 2 -/ ring
  --> d : ℕ → ℝ
  --> ⊢ (∀ (x : ℝ), R + h < |x| → ∑ i ∈ range n, d i * e i x = 0) ∧ ∫ (x : ℝ), (∑ i ∈ range n, d i * e i x) ^ 2 ≤ 2 * ∑ i ∈ range n, (Wo i + Wi i) * d i ^ 2
  · refine (fold (F := fun x => ∑ j ∈ range n, d j * e j x) (A := fun x => ∑ j ∈ range n, -d j * deriv (i j) x)
      (B := fun x => ∑ j ∈ range n, d j * deriv (o j) x) hh hR (by fun_prop) (fun x => ?_) (fun x a b => ?_) (fun x a => ?_) fun x a => ?_).imp_right fun E => ?_
    --> x : ℝ  ⊢ (∑ j ∈ range n, d j * e j (-x)) ^ 2 = (∑ j ∈ range n, d j * e j x) ^ 2
    · by_cases p : ev <;> simp [en, hσ, p]
    --> x : ℝ;  a : 0 ≤ x;  b : x ≤ h
    --> ⊢ ∑ j ∈ range n, d j * e j x = ∑ j ∈ range n, -d j * deriv (i j) (h - x)
    · exact sum_congr rfl fun j hj => by rw [ep j (mem_range.1 hj) x a, ol j (mem_range.1 hj) _ (by linarith)]; /-> j : ℕ;  hj : j ∈ range n  ⊢ d j * (0 - deriv (i j) (h - x)) = -d j * deriv (i j) (h - x) -/ ring
    --> x : ℝ;  a : h ≤ x  ⊢ ∑ j ∈ range n, d j * e j x = ∑ j ∈ range n, d j * deriv (o j) (x - h)
    · exact sum_congr rfl fun j hj => by rw [ep j (mem_range.1 hj) x (by linarith), il j (mem_range.1 hj) _ (by linarith)]; /-> j : ℕ;  hj : j ∈ range n  ⊢ d j * (deriv (o j) (x - h) - 0) = d j * deriv (o j) (x - h) -/ ring
    --> x : ℝ;  a : R ≤ x  ⊢ ∑ j ∈ range n, d j * deriv (o j) x = 0
    · exact sum_eq_zero fun j hj => by simp [or j (mem_range.1 hj) x a]
    --> E : ∫ (x : ℝ), (∑ j ∈ range n, d j * e j x) ^ 2 = 2 * ((∫ (x : ℝ) in 0..R, (∑ j ∈ range n, d j * deriv (o j) x) ^ 2) + ∫ (x : ℝ) in 0..h, (∑ j ∈ range n, -d j * deriv (i j) x) ^ 2)
    --> ⊢ ∫ (x : ℝ), (∑ i ∈ range n, d i * e i x) ^ 2 ≤ 2 * ∑ i ∈ range n, (Wo i + Wi i) * d i ^ 2
    rw [E]; gcongr 2 * ?_
    --> ⊢ (∫ (x : ℝ) in 0..R, (∑ j ∈ range n, d j * deriv (o j) x) ^ 2) + ∫ (x : ℝ) in 0..h, (∑ j ∈ range n, -d j * deriv (i j) x) ^ 2 ≤ …
    exact (add_le_add (O.K d) (I.K fun j => -d j)).trans_eq (by simp [add_mul, sum_add_distrib])
  --> v : ℕ → ℝ;  hv : ∀ j < n, δ j = 0 → v j = 0;  x : ℝ
  --> ⊢ ∑ j ∈ range (n + 1), v j * deriv (N j) x = ∑ j ∈ range n, (v j - v n) * e j x
  · have a := HasDerivAt.fun_sum (u := range (n + 1)) fun j _ => ((sN j).differentiable (by simp) x).hasDerivAt.const_mul (v j)
    --> a : HasDerivAt (fun y => ∑ i ∈ range (n + 1), v i * N i y) (∑ i ∈ range (n + 1), v i * deriv (N i) x) x
    simp only [hN] at a
    --> a : HasDerivAt (fun y => v n + ∑ j ∈ range n, ((if δ j = 0 then 0 else v j) - v n) * η j y) … x
    rw [a.unique ((HasDerivAt.fun_sum fun j _ => (dη j x).const_mul _).const_add _)]
    --> ⊢ ∑ i ∈ range n, ((if δ i = 0 then 0 else v i) - v n) * e i x = ∑ j ∈ range n, (v j - v n) * e j x
    exact sum_congr rfl fun j hj => by split_ifs with p; rw [hv j (mem_range.1 hj) p]; /-> j : ℕ;  hj : j ∈ range n;  p : ¬δ j = 0  ⊢ (v j - v n) * e j x = (v j - v n) * e j x -/ rfl
  --> x✝ : ev;  x : ℝ;  hx : |x| ≤ h  ⊢ ∑ j ∈ range (n + 1), N j x = 1
  · have := hN (fun _ => 1) x
    --> this : ∑ j ∈ range (n + 1), 1 * N j x = 1 + ∑ j ∈ range n, ((if δ j = 0 then 0 else 1) - 1) * η j x
    simp only [one_mul] at this
    --> this : ∑ x_1 ∈ range (n + 1), N x_1 x = 1 + ∑ j ∈ range n, ((if δ j = 0 then 0 else 1) - 1) * η j x
    rw [this, sum_eq_zero, add_zero]; intro j hj
    --> j : ℕ;  hj : j ∈ range n  ⊢ ((if δ j = 0 then 0 else 1) - 1) * η j x = 0
    split_ifs with p
    --> p : δ j = 0  ⊢ (0 - 1) * η j x = 0
    · rw [η0 j (mem_range.1 hj) (zi ‹_› j (mem_range.1 hj) p) x hx, mul_zero]
    --> p : ¬δ j = 0  ⊢ (1 - 1) * η j x = 0
    · simp
  --> x✝ : ev;  x : ℝ;  hx : |x| ≤ h;  j : ℕ;  hj : j < n;  p : ¬(fun j => i j ≠ 0 ∧ δ j ≠ 0) j
  --> ⊢ N j x = 0
  · by_cases q : δ j = 0
    --> q : δ j = 0
    · simp [N, hj, q]
    --> q : ¬δ j = 0
    · simp [N, hj, η0 j hj (by tauto) x hx]
  --> od : ¬ev;  j : ℕ;  hj : j < n;  z : (fun j => o j = 0) j
  --> ⊢ (∀ (x : ℝ), h < |x| → e j x = 0) ∧ ∫ (x : ℝ), e j x = if j = gi then -2 else 0
  · have z1 : ∀ x, h ≤ x → e j x = 0 := fun x hx => by simp [ep j hj x (by linarith), z, il j hj (h - x) (by linarith)]
    have z2 : ∀ x, x ≤ -h → e j x = 0 := fun x hx => by rw [← neg_neg x, en, z1 _ (by linarith), zero_mul]
    refine ⟨fun x hx => (lt_abs.1 hx).elim (fun a => z1 x a.le) fun a => z2 x (by linarith), ?_⟩
    --> ⊢ ∫ (x : ℝ), e j x = if j = gi then -2 else 0
    rw [← intervalIntegral.integral_eq_integral_of_support_subset (a := -h) (b := h) fun x hx => ⟨not_le.1 fun a => hx (z2 x a), (not_le.1 fun a => hx (z1 x a)).le⟩,
      intervalIntegral.integral_eq_sub_of_hasDerivAt (fun x _ => dη j x) ((ce j).intervalIntegrable _ _), ηn, ηp j hj h hh.le, I.dir od j hj]
    --> ⊢ o j (h - h) + i j (h - h) - (σ * (o j (h - h) + i j (h - h)) + (1 - σ) * if j = gi then 1 else 0) = if j = gi then -2 else 0
    simp [z, I.left j hj, hσ, od]; /-> ⊢ (-if j = gi then 1 + 1 else 0) = if j = gi then -2 else 0 -/ split_ifs <;> norm_num

end Cap
end

/-! # Tensor products: Dirichlet's and Thomson's principles -/
noncomputable section
namespace Cap
open Finset Filter Topology
open scoped ContDiff

def pd (k : Fin 3) (φ : Space → ℝ) (x : Space) : ℝ := fderiv ℝ φ x (EuclideanSpace.single k 1)

def box (a b c : ℝ) : Set Space := {x | |x 0| ≤ a ∧ |x 1| ≤ b ∧ |x 2| ≤ c}

lemma box_compact (a b c : ℝ) : IsCompact (box a b c) := by
  have cl : ∀ k a, IsClosed {x : Space | |x k| ≤ a} := fun k a => isClosed_le (by fun_prop) continuous_const
  refine Metric.isCompact_of_isClosed_isBounded ((cl 0 a).inter ((cl 1 b).inter (cl 2 c))) ?_
  --> ⊢ Bornology.IsBounded (box a b c)
  refine isBounded_iff_forall_norm_le.2 ⟨√(a ^ 2 + b ^ 2 + c ^ 2), fun x ⟨h0, h1, h2⟩ => ?_⟩
  --> x : Space;  x✝ : x ∈ box a b c;  h0 : |x.ofLp 0| ≤ a;  h1 : |x.ofLp 1| ≤ b;  h2 : |x.ofLp 2| ≤ c
  --> ⊢ ‖x‖ ≤ √(a ^ 2 + b ^ 2 + c ^ 2)
  simp only [EuclideanSpace.norm_eq, Fin.sum_univ_three, Real.norm_eq_abs]; /-> ⊢ √(|x.ofLp 0| ^ 2 + |x.ofLp 1| ^ 2 + |x.ofLp 2| ^ 2) ≤ √(a ^ 2 + b ^ 2 + c ^ 2) -/ gcongr

def coords : Space ≃ᵐ ℝ × ℝ × ℝ := (MeasurableEquiv.toLp 2 (Fin 3 → ℝ)).symm.trans
  ((MeasurableEquiv.piFinSuccAbove (fun _ => ℝ) 0).trans ((MeasurableEquiv.refl ℝ).prodCongr MeasurableEquiv.finTwoArrow))

lemma coords_apply (x : Space) : coords x = (x 0, x 1, x 2) := rfl

lemma coords_mp : MeasurePreserving coords :=
  (((MeasurePreserving.id (volume : Measure ℝ)).prod (volume_preserving_finTwoArrow ℝ)).comp
    (volume_preserving_piFinSuccAbove (fun _ : Fin 3 => ℝ) 0)).comp (PiLp.volume_preserving_ofLp (Fin 3))

lemma Bd.cs {n f a R} (h : Bd n f a R) {i} (hi : i ∈ range n) : HasCompactSupport (f i) :=
  .intro (isCompact_closedBall 0 R) fun x hx => h.supp i (mem_range.1 hi) x (by simpa using hx)

lemma Bd.memLp {n f a R} (h : Bd n f a R) {i} (hi : i ∈ range n) : MemLp (f i) 2 :=
  (h.smooth i).continuous.memLp_of_hasCompactSupport (h.cs hi)

lemma Bd.step {n f a R} (h : Bd n f a R) {Y : Type} [MeasureSpace Y] [SFinite (volume : Measure Y)] {G : ℕ → Y → ℝ} {B : ℕ → ℝ}
    (hG : ∀ i, MemLp (G i) 2 ∧ ∫ y, G i y ^ 2 ≤ B i) :
    MemLp (fun p : ℝ × Y => ∑ i ∈ range n, G i p.2 * f i p.1) 2 ∧
      ∫ p : ℝ × Y, (∑ i ∈ range n, G i p.2 * f i p.1) ^ 2 ≤ 2 * ∑ i ∈ range n, a i * B i := by
  have m : MemLp (fun p : ℝ × Y => ∑ i ∈ range n, G i p.2 * f i p.1) 2 (volume.prod volume) := by
    refine memLp_finsetSum _ fun i hi => (memLp_two_iff_integrable_sq ((hG i).1.1.comp_snd.mul (h.memLp hi).1.comp_fst)).2 ?_
    --> i : ℕ;  hi : i ∈ range n
    --> ⊢ Integrable (fun x => ((fun z => G i z.2) * fun z => f i z.1) x ^ 2) (volume.prod volume)
    exact ((h.memLp hi).integrable_sq.mul_prod (hG i).1.integrable_sq).congr (.of_forall fun p => by simp; /-> p : ℝ × Y  ⊢ f i p.1 ^ 2 * G i p.2 ^ 2 = (G i p.2 * f i p.1) ^ 2 -/ ring)
  refine ⟨m, (integral_prod_symm _ m.integrable_sq).trans_le ?_⟩
  --> ⊢ ∫ (y : Y) (x : ℝ), (∑ i ∈ range n, G i (x, y).2 * f i (x, y).1) ^ 2 ≤ 2 * ∑ i ∈ range n, a i * B i
  have I := fun i (_ : i ∈ range n) => (hG i).1.integrable_sq.const_mul (a i)
  --> I : ∀ i ∈ range n, Integrable (fun x => a i * G i x ^ 2) volume
  refine (integral_mono_of_nonneg (.of_forall fun _ => integral_nonneg fun _ => sq_nonneg _) ((integrable_finsetSum _ I).const_mul 2)
    (.of_forall fun y => h.le fun i => G i y)).trans ?_
  --> ⊢ ∫ (a_1 : Y), 2 * ∑ i ∈ range n, a i * G i a_1 ^ 2 ≤ 2 * ∑ i ∈ range n, a i * B i
  rw [integral_const_mul, integral_finsetSum _ I]
  --> ⊢ 2 * ∑ i ∈ range n, ∫ (a_1 : Y), a i * G i a_1 ^ 2 ≤ 2 * ∑ i ∈ range n, a i * B i
  gcongr 2 * ∑ i ∈ _, ?_ with i hi
  --> i : ℕ;  hi : i ∈ range n  ⊢ ∫ (a_1 : Y), a i * G i a_1 ^ 2 ≤ a i * B i
  rw [integral_const_mul]; /-> ⊢ a i * ∫ (a : Y), G i a ^ 2 ≤ a i * B i -/ exact mul_le_mul_of_nonneg_left (hG i).2 (h.nonneg hi)

def T (l m n : ℕ) (c : ℕ → ℕ → ℕ → ℝ) (f g h : ℕ → ℝ → ℝ) (x : Space) : ℝ :=
  ∑ i ∈ range l, ∑ j ∈ range m, ∑ k ∈ range n, c i j k * (f i (x 0) * (g j (x 1) * h k (x 2)))

def Q (l m n : ℕ) (c : ℕ → ℕ → ℕ → ℝ) (f g h : ℕ → ℝ) : ℝ :=
  ∑ i ∈ range l, ∑ j ∈ range m, ∑ k ∈ range n, f i * g j * h k * c i j k ^ 2

section
variable {l m n : ℕ} {f g h : ℕ → ℝ → ℝ} {a b d : ℕ → ℝ} {R1 R2 R3 : ℝ}

lemma T_smooth (F : Bd l f a R1) (G : Bd m g b R2) (H : Bd n h d R3) (c) : ContDiff ℝ ∞ (T l m n c f g h) := by
  refine .sum fun i _ => .sum fun j _ => .sum fun k _ => ?_
  --> i : ℕ;  x✝² : i ∈ range l;  j : ℕ;  x✝¹ : j ∈ range m;  k : ℕ;  x✝ : k ∈ range n
  --> ⊢ ContDiff ℝ ∞ fun x => c i j k * (f i (x.ofLp 0) * (g j (x.ofLp 1) * h k (x.ofLp 2)))
  have := F.smooth i; have := G.smooth j; have := H.smooth k; /-> this✝¹ : ContDiff ℝ ∞ (f i);  this✝ : ContDiff ℝ ∞ (g j);  this : ContDiff ℝ ∞ (h k) -/ fun_prop

lemma T_supp (F : Bd l f a R1) (G : Bd m g b R2) (H : Bd n h d R3) (c x) (hx : x ∉ box R1 R2 R3) : T l m n c f g h x = 0 := by
  refine sum_eq_zero fun i hi => sum_eq_zero fun j hj => sum_eq_zero fun k hk => ?_
  --> i : ℕ;  hi : i ∈ range l;  j : ℕ;  hj : j ∈ range m;  k : ℕ;  hk : k ∈ range n
  --> ⊢ c i j k * (f i (x.ofLp 0) * (g j (x.ofLp 1) * h k (x.ofLp 2))) = 0
  simp only [box, Set.mem_ofPred_eq, not_and_or, not_le, mem_range] at hx hi hj hk
  --> hx : R1 < |x.ofLp 0| ∨ R2 < |x.ofLp 1| ∨ R3 < |x.ofLp 2|;  hi : i < l;  hj : j < m;  hk : k < n
  rcases hx with e | e | e
  --> e : R1 < |x.ofLp 0|
  exacts [by simp [F.supp i hi _ e], by simp [G.supp j hj _ e], by simp [H.supp k hk _ e]]

lemma T_cs (F : Bd l f a R1) (G : Bd m g b R2) (H : Bd n h d R3) (c) : HasCompactSupport (T l m n c f g h) :=
  .intro (box_compact _ _ _) (T_supp F G H c)

lemma T_memLp (F : Bd l f a R1) (G : Bd m g b R2) (H : Bd n h d R3) (c) : MemLp (T l m n c f g h) 2 :=
  (T_smooth F G H c).continuous.memLp_of_hasCompactSupport (T_cs F G H c)

lemma T_le (F : Bd l f a R1) (G : Bd m g b R2) (H : Bd n h d R3) (c) : ∫ x, T l m n c f g h x ^ 2 ≤ 8 * Q l m n c a b d := by
  have := (F.step fun i => G.step fun j => ⟨memLp_finsetSum _ fun k hk => (H.memLp hk).const_mul (c i j k), H.le (c i j)⟩).2
  --> this : ∫ (p : ℝ × ℝ × ℝ), (∑ i ∈ range l, (∑ i_1 ∈ range m, (∑ i_2 ∈ range n, c i i_1 i_2 * h i_2 p.2.2) * g i_1 p.2.1) * f i p.1) ^ 2 ≤ 2 * ∑ i ∈ range l, a i * (2 * ∑ i_1 ∈ range m, b i_1 * (2 * ∑ i_2 ∈ range n, d i_2 * c i i_1 i_2 ^ 2))
  rw [← coords_mp.integral_comp'] at this
  --> this : ∫ (x : Space), (∑ i ∈ range l, (∑ i_1 ∈ range m, (∑ i_2 ∈ range n, c i i_1 i_2 * h i_2 (coords x).2.2) * g i_1 (coords x).2.1) * f i (coords x).1) ^ 2 ∂volume ≤ …
  refine le_of_eq_of_le ?_ (this.trans_eq ?_)
  --> ⊢ … = ∫ (x : Space), (∑ i ∈ range l, (∑ i_1 ∈ range m, (∑ i_2 ∈ range n, c i i_1 i_2 * h i_2 (coords x).2.2) * g i_1 (coords x).2.1) * f i (coords x).1) ^ 2 ∂volume
  · congr 1; ext x; simp only [coords_apply, T, sum_mul]; congr 1
    --> x : Space
    --> ⊢ ∑ x_1 ∈ range l, ∑ x_2 ∈ range m, ∑ x_3 ∈ range n, c x_1 x_2 x_3 * (f x_1 (x.ofLp 0) * (g x_2 (x.ofLp 1) * h x_3 (x.ofLp 2))) = ∑ i ∈ range l, ∑ x_1 ∈ range m, ∑ i_1 ∈ range n, c i x_1 i_1 * h i_1 (x.ofLp 2) * g x_1 (x.ofLp 1) * f i (x.ofLp 0)
    exact sum_congr rfl fun _ _ => sum_congr rfl fun _ _ => sum_congr rfl fun _ _ => by ring
  --> ⊢ 2 * ∑ i ∈ range l, a i * (2 * ∑ i_1 ∈ range m, b i_1 * (2 * ∑ i_2 ∈ range n, d i_2 * c i i_1 i_2 ^ 2)) = 8 * Q l m n c a b d
  · simp only [Q, mul_sum]
    --> ⊢ ∑ x ∈ range l, ∑ x_1 ∈ range m, ∑ i ∈ range n, 2 * (a x * (2 * (b x_1 * (2 * (d i * c x x_1 i ^ 2))))) = ∑ x ∈ range l, ∑ x_1 ∈ range m, ∑ i ∈ range n, 8 * (a x * b x_1 * d i * c x x_1 i ^ 2)
    exact sum_congr rfl fun _ _ => sum_congr rfl fun _ _ => sum_congr rfl fun _ _ => by ring

lemma T_int (F : Bd l f a R1) (G : Bd m g b R2) (H : Bd n h d R3) (c) : ∫ x, T l m n c f g h x =
    ∑ i ∈ range l, ∑ j ∈ range m, ∑ k ∈ range n, c i j k * ((∫ x, f i x) * ((∫ x, g j x) * ∫ x, h k x)) := by
  refine (coords_mp.integral_comp' fun p => ∑ i ∈ range l, ∑ j ∈ range m, ∑ k ∈ range n, c i j k * (f i p.1 * (g j p.2.1 * h k p.2.2))).trans ?_
  --> ⊢ ∫ (y : ℝ × ℝ × ℝ), ∑ i ∈ range l, ∑ j ∈ range m, ∑ k ∈ range n, c i j k * (f i y.1 * (g j y.2.1 * h k y.2.2)) ∂volume = …
  have I : ∀ i ∈ range l, ∀ j ∈ range m, ∀ k ∈ range n, Integrable fun p : ℝ × ℝ × ℝ => c i j k * (f i p.1 * (g j p.2.1 * h k p.2.2)) :=
    fun i hi j hj k hk => (((F.smooth i).continuous.integrable_of_hasCompactSupport (F.cs hi)).mul_prod
      (((G.smooth j).continuous.integrable_of_hasCompactSupport (G.cs hj)).mul_prod ((H.smooth k).continuous.integrable_of_hasCompactSupport (H.cs hk)))).const_mul _
  rw [integral_finsetSum _ fun i hi => integrable_finsetSum _ fun j hj => integrable_finsetSum _ (I i hi j hj)]
  --> ⊢ ∑ i ∈ range l, ∫ (a : ℝ × ℝ × ℝ), ∑ i_1 ∈ range m, ∑ i_2 ∈ range n, c i i_1 i_2 * (f i a.1 * (g i_1 a.2.1 * h i_2 a.2.2)) ∂volume = …
  refine sum_congr rfl fun i hi => ?_
  --> i : ℕ;  hi : i ∈ range l
  --> ⊢ ∫ (a : ℝ × ℝ × ℝ), ∑ i_1 ∈ range m, ∑ i_2 ∈ range n, c i i_1 i_2 * (f i a.1 * (g i_1 a.2.1 * h i_2 a.2.2)) ∂volume = ∑ j ∈ range m, ∑ k ∈ range n, c i j k * ((∫ (x : ℝ), f i x) * ((∫ (x : ℝ), g j x) * ∫ (x : ℝ), h k x))
  rw [integral_finsetSum _ fun j hj => integrable_finsetSum _ (I i hi j hj)]
  --> ⊢ ∑ i_1 ∈ range m, ∫ (a : ℝ × ℝ × ℝ), … ∂volume = …
  refine sum_congr rfl fun j hj => ?_
  --> j : ℕ;  hj : j ∈ range m
  --> ⊢ ∫ (a : ℝ × ℝ × ℝ), ∑ i_1 ∈ range n, c i j i_1 * (f i a.1 * (g j a.2.1 * h i_1 a.2.2)) ∂volume = …
  rw [integral_finsetSum _ (I i hi j hj)]
  --> ⊢ ∑ i_1 ∈ range n, ∫ (a : ℝ × ℝ × ℝ), … ∂volume = …
  refine sum_congr rfl fun k hk => ?_
  --> k : ℕ;  hk : k ∈ range n
  --> ⊢ ∫ (a : ℝ × ℝ × ℝ), c i j k * (f i a.1 * (g j a.2.1 * h k a.2.2)) ∂volume = …
  rw [integral_const_mul, ← integral_prod_mul (g j), ← integral_prod_mul (f i)]; /-> ⊢ c i j k * ∫ (a : ℝ × ℝ × ℝ), f i a.1 * (g j a.2.1 * h k a.2.2) ∂volume = c i j k * ∫ (z : ℝ × ℝ × ℝ), f i z.1 * (g j z.2.1 * h k z.2.2) ∂volume.prod (volume.prod volume) -/ rfl

lemma T_pd (F : Bd l f a R1) (G : Bd m g b R2) (H : Bd n h d R3) (c x) :
    pd 0 (T l m n c f g h) x = T l m n c (fun i => deriv (f i)) g h x ∧ pd 1 (T l m n c f g h) x = T l m n c f (fun i => deriv (g i)) h x ∧
    pd 2 (T l m n c f g h) x = T l m n c f g (fun i => deriv (h i)) x := by
  have D : ∀ (k : Fin 3) {u : ℝ → ℝ}, ContDiff ℝ ∞ u → HasFDerivAt (fun x : Space => u (x k)) (deriv u (x k) • (EuclideanSpace.proj k : Space →L[ℝ] ℝ)) x :=
    fun k u hu => (hu.differentiable (by simp) (x k)).hasDerivAt.comp_hasFDerivAt x (EuclideanSpace.proj k : Space →L[ℝ] ℝ).hasFDerivAt
  have : HasFDerivAt (T l m n c f g h) _ x := HasFDerivAt.fun_sum fun i _ => HasFDerivAt.fun_sum fun j _ => HasFDerivAt.fun_sum fun k _ =>
    ((D 0 (F.smooth i)).fun_mul ((D 1 (G.smooth j)).fun_mul (D 2 (H.smooth k)))).const_mul (c i j k)
  --> this : HasFDerivAt (T l m n c f g h) (∑ i ∈ range l, ∑ i_1 ∈ range m, ∑ i_2 ∈ range n, c i i_1 i_2 • (f i (x.ofLp 0) • (g i_1 (x.ofLp 1) • deriv (h i_2) (x.ofLp 2) • EuclideanSpace.proj 2 + h i_2 (x.ofLp 2) • deriv (g i_1) (x.ofLp 1) • EuclideanSpace.proj 1) + (g i_1 (x.ofLp 1) * h i_2 (x.ofLp 2)) • deriv (f i) (x.ofLp 0) • EuclideanSpace.proj 0)) x
  simp only [pd, this.fderiv, _root_.sum_apply]
  refine ⟨?_, ?_, ?_⟩ <;> refine sum_congr rfl fun _ _ => sum_congr rfl fun _ _ => sum_congr rfl fun _ _ => ?_ <;>
    simp [-mul_eq_mul_left_iff] <;> ring

lemma T_x (c x) : T l m n c f g h x = ∑ j ∈ range m, ∑ k ∈ range n, (∑ i ∈ range l, c i j k * f i (x 0)) * (g j (x 1) * h k (x 2)) := by
  simp only [T, sum_mul]; rw [sum_comm]
  --> ⊢ ∑ y ∈ range m, ∑ x_1 ∈ range l, ∑ x_2 ∈ range n, c x_1 y x_2 * (f x_1 (x.ofLp 0) * (g y (x.ofLp 1) * h x_2 (x.ofLp 2))) = ∑ x_1 ∈ range m, ∑ x_2 ∈ range n, ∑ i ∈ range l, c i x_1 x_2 * f i (x.ofLp 0) * (g x_1 (x.ofLp 1) * h x_2 (x.ofLp 2))
  exact sum_congr rfl fun _ _ => sum_comm.trans (sum_congr rfl fun _ _ => sum_congr rfl fun _ _ => by ring)

lemma T_y (c x) : T l m n c f g h x = ∑ i ∈ range l, ∑ k ∈ range n, (∑ j ∈ range m, c i j k * g j (x 1)) * (f i (x 0) * h k (x 2)) := by
  simp only [T, sum_mul]
  --> ⊢ ∑ x_1 ∈ range l, ∑ x_2 ∈ range m, ∑ x_3 ∈ range n, c x_1 x_2 x_3 * (f x_1 (x.ofLp 0) * (g x_2 (x.ofLp 1) * h x_3 (x.ofLp 2))) = ∑ x_1 ∈ range l, ∑ x_2 ∈ range n, ∑ i ∈ range m, c x_1 i x_2 * g i (x.ofLp 1) * (f x_1 (x.ofLp 0) * h x_2 (x.ofLp 2))
  exact sum_congr rfl fun _ _ => sum_comm.trans (sum_congr rfl fun _ _ => sum_congr rfl fun _ _ => by ring)

lemma T_z (c x) : T l m n c f g h x = ∑ i ∈ range l, ∑ j ∈ range m, (∑ k ∈ range n, c i j k * h k (x 2)) * (f i (x 0) * g j (x 1)) := by
  simp only [T, sum_mul]
  --> ⊢ ∑ x_1 ∈ range l, ∑ x_2 ∈ range m, ∑ x_3 ∈ range n, c x_1 x_2 x_3 * (f x_1 (x.ofLp 0) * (g x_2 (x.ofLp 1) * h x_3 (x.ofLp 2))) = ∑ x_1 ∈ range l, ∑ x_2 ∈ range m, ∑ i ∈ range n, c x_1 x_2 i * h i (x.ofLp 2) * (f x_1 (x.ofLp 0) * g x_2 (x.ofLp 1))
  exact sum_congr rfl fun _ _ => sum_congr rfl fun _ _ => sum_congr rfl fun _ _ => by ring

variable {δ W : ℕ → ℝ} {w0 : ℝ} {N e : ℕ → ℝ → ℝ} {c : ℕ → ℕ → ℕ → ℝ}

lemma pd_x (A : Axis l δ W w0 R1 N e) (G : Bd m g b R2) (H : Bd n h d R3) (hc : ∀ j k, ∀ i < l, δ i = 0 → c i j k = 0) (x) :
    pd 0 (T (l + 1) m n c N g h) x = T l m n (fun i j k => c i j k - c l j k) e g h x := by
  rw [(T_pd A.node G H c x).1, T_x, T_x]
  --> ⊢ ∑ j ∈ range m, ∑ k ∈ range n, (∑ i ∈ range (l + 1), c i j k * deriv (N i) (x.ofLp 0)) * (g j (x.ofLp 1) * h k (x.ofLp 2)) = ∑ j ∈ range m, ∑ k ∈ range n, (∑ i ∈ range l, (c i j k - c l j k) * e i (x.ofLp 0)) * (g j (x.ofLp 1) * h k (x.ofLp 2))
  exact sum_congr rfl fun j _ => sum_congr rfl fun k _ => by rw [A.der _ (hc j k)]

lemma pd_y (F : Bd l f a R1) (A : Axis m δ W w0 R2 N e) (H : Bd n h d R3) (hc : ∀ i k, ∀ j < m, δ j = 0 → c i j k = 0) (x) :
    pd 1 (T l (m + 1) n c f N h) x = T l m n (fun i j k => c i j k - c i m k) f e h x := by
  rw [(T_pd F A.node H c x).2.1, T_y, T_y]
  --> ⊢ ∑ i ∈ range l, ∑ k ∈ range n, (∑ j ∈ range (m + 1), c i j k * deriv (N j) (x.ofLp 1)) * (f i (x.ofLp 0) * h k (x.ofLp 2)) = ∑ i ∈ range l, ∑ k ∈ range n, (∑ j ∈ range m, (c i j k - c i m k) * e j (x.ofLp 1)) * (f i (x.ofLp 0) * h k (x.ofLp 2))
  exact sum_congr rfl fun j _ => sum_congr rfl fun k _ => by rw [A.der _ (hc j k)]

lemma pd_z (F : Bd l f a R1) (G : Bd m g b R2) (A : Axis n δ W w0 R3 N e) (hc : ∀ i j, ∀ k < n, δ k = 0 → c i j k = 0) (x) :
    pd 2 (T l m (n + 1) c f g N) x = T l m n (fun i j k => c i j k - c i j n) f g e x := by
  rw [(T_pd F G A.node c x).2.2, T_z, T_z]
  --> ⊢ ∑ i ∈ range l, ∑ j ∈ range m, (∑ k ∈ range (n + 1), c i j k * deriv (N k) (x.ofLp 2)) * (f i (x.ofLp 0) * g j (x.ofLp 1)) = ∑ i ∈ range l, ∑ j ∈ range m, (∑ k ∈ range n, (c i j k - c i j n) * e k (x.ofLp 2)) * (f i (x.ofLp 0) * g j (x.ofLp 1))
  exact sum_congr rfl fun j _ => sum_congr rfl fun k _ => by rw [A.der _ (hc j k)]
end

lemma pd_cont {φ : Space → ℝ} (s : ContDiff ℝ ∞ φ) (k) : Continuous (pd k φ) :=
  (s.continuous_fderiv (by simp)).clm_apply continuous_const

lemma pd_cs {φ : Space → ℝ} (c : HasCompactSupport φ) (k) : HasCompactSupport (pd k φ) := c.fderiv_apply ℝ _

lemma pd_memLp {φ : Space → ℝ} (s : ContDiff ℝ ∞ φ) (c : HasCompactSupport φ) (k) : MemLp (pd k φ) 2 :=
  (pd_cont s k).memLp_of_hasCompactSupport (pd_cs c k)

lemma energy_eq {φ : Space → ℝ} (s : ContDiff ℝ ∞ φ) (c : HasCompactSupport φ) :
    ∫ x, gradSq φ x = ∑ k, ∫ x, pd k φ x ^ 2 := integral_finsetSum _ fun k _ => (pd_memLp s c k).integrable_sq

lemma energy_nonneg (φ : Space → ℝ) : 0 ≤ ∫ x, gradSq φ x := integral_nonneg fun _ => sum_nonneg fun _ _ => sq_nonneg _

lemma int_mul {u φ : Space → ℝ} (hu : Continuous u) (s : Continuous φ) (c : HasCompactSupport φ) : Integrable fun x => u x * φ x :=
  (hu.mul s).integrable_of_hasCompactSupport c.mul_left

lemma ibp {u φ : Space → ℝ} (hu : ContDiff ℝ ∞ u) (s : ContDiff ℝ ∞ φ) (c : HasCompactSupport φ) (k) :
    ∫ x, u x * pd k φ x = -∫ x, pd k u x * φ x :=
  integral_mul_fderiv_eq_neg_fderiv_mul_of_integrable (int_mul (pd_cont hu k) s.continuous c) (int_mul hu.continuous (pd_cont s k) (pd_cs c k))
    (int_mul hu.continuous s.continuous c) (fun x _ => hu.differentiable (by simp) x) (fun x _ => s.differentiable (by simp) x)

lemma cs_int {μ : Measure Space} {u v : Space → ℝ} (hu : MemLp u 2 μ) (hv : MemLp v 2 μ) {A : ℝ} (h : ∫ x, u x ^ 2 ∂μ ≤ A) (t : ℝ) :
    2 * t * ∫ x, u x * v x ∂μ ≤ t ^ 2 * A + ∫ x, v x ^ 2 ∂μ := by
  refine le_trans ?_ (add_le_add (mul_le_mul_of_nonneg_left h (sq_nonneg t)) le_rfl)
  --> ⊢ 2 * t * ∫ (x : Space), u x * v x ∂μ ≤ t ^ 2 * ∫ (x : Space), u x ^ 2 ∂μ + ∫ (x : Space), v x ^ 2 ∂μ
  rw [← integral_const_mul, ← integral_const_mul, ← integral_add (hu.integrable_sq.const_mul _) hv.integrable_sq]
  --> ⊢ ∫ (a : Space), 2 * t * (u a * v a) ∂μ ≤ ∫ (a : Space), t ^ 2 * u a ^ 2 + v a ^ 2 ∂μ
  exact integral_mono ((hu.integrable_mul hv).const_mul _) ((hu.integrable_sq.const_mul _).add hv.integrable_sq)
    fun x => by dsimp only; /-> x : Space  ⊢ 2 * t * (u x * v x) ≤ t ^ 2 * u x ^ 2 + v x ^ 2 -/ nlinarith [sq_nonneg (t * u x - v x)]

lemma cs_disc {P A B : ℝ} (h : ∀ t : ℝ, 2 * t * P ≤ t ^ 2 * A + B) : |P| ≤ √A * √B := by
  have := discrim_le_zero (a := A) (b := -2 * P) (c := B) fun t => by linarith [h t]
  --> this : discrim A (-2 * P) B ≤ 0
  rw [← Real.sqrt_mul' _ (by simpa using h 0)]
  --> ⊢ |P| ≤ √(A * B)
  exact Real.abs_le_sqrt (by unfold discrim at this; /-> this : (-2 * P) ^ 2 - 4 * A * B ≤ 0  ⊢ P ^ 2 ≤ A * B -/ linarith)

lemma cs_box {u v : Space → ℝ} {a b c A C E : ℝ} (hu : MemLp u 2) (z : ∀ x ∉ box a b c, u x = 0) (hv : Continuous v)
    (h : ∫ x, u x ^ 2 ≤ A) (hC : 0 ≤ C) (h' : ∫ x in box a b c, v x ^ 2 ≤ C * E) : |∫ x, u x * v x| ≤ √(C * A) * √E := by
  rw [← setIntegral_eq_integral_of_forall_compl_eq_zero (s := box a b c) fun x hx => by simp [z x hx]]
  --> ⊢ |∫ (x : Space) in box a b c, u x * v x| ≤ √(C * A) * √E
  refine (cs_disc (A := A) (B := C * E) fun t => (cs_int (hu.restrict _) ((memLp_two_iff_integrable_sq hv.aestronglyMeasurable).2
    ((hv.pow 2).continuousOn.integrableOn_compact (box_compact a b c)))
    ((setIntegral_le_integral hu.integrable_sq (.of_forall fun _ => sq_nonneg _)).trans h) t).trans (by linarith)).trans_eq ?_
  --> ⊢ √A * √(C * E) = √(C * A) * √E
  simp only [Real.sqrt_mul hC]; /-> ⊢ √A * (√C * √E) = √C * √A * √E -/ ring

lemma hardy {φ : Space → ℝ} (s : ContDiff ℝ ∞ φ) (c : HasCompactSupport φ) {R : ℝ} (hR : 0 < R) :
    ∫ x in box R R R, φ x ^ 2 ≤ 11 * R ^ 2 * ∫ x, gradSq φ x := by
  let ρ : Space → ℝ := fun x => R ^ 2 + ∑ k, x k ^ 2
  have ρp : ∀ x, 0 < ρ x := fun x => by positivity
  have sρ : ContDiff ℝ ∞ ρ := by fun_prop
  let V : Fin 3 → Space → ℝ := fun k x => x k * (ρ x)⁻¹
  have sV : ∀ k, ContDiff ℝ ∞ (V k) := fun k => ContDiff.mul (by fun_prop) (sρ.inv fun x => (ρp x).ne')
  have dV : ∀ k x, pd k (V k) x = (ρ x)⁻¹ - 2 * V k x ^ 2 := fun k x => by
    --> k : Fin 3;  x : Space  ⊢ pd k (V k) x = (ρ x)⁻¹ - 2 * V k x ^ 2
    have D : ∀ k, HasFDerivAt (fun x : Space => x k) (EuclideanSpace.proj k : Space →L[ℝ] ℝ) x := fun k => (EuclideanSpace.proj k : Space →L[ℝ] ℝ).hasFDerivAt
    have a : HasFDerivAt ρ _ x := (HasFDerivAt.fun_sum fun k _ => (D k).pow 2).const_add (R ^ 2)
    --> a : HasFDerivAt ρ (∑ i, (2 • x.ofLp i ^ (2 - 1)) • EuclideanSpace.proj i) x
    have : HasFDerivAt (V k) _ x := (D k).fun_mul ((hasDerivAt_inv (ρp x).ne').comp_hasFDerivAt x a)
    --> this : HasFDerivAt (V k) (x.ofLp k • -(ρ x ^ 2)⁻¹ • ∑ i, (2 • x.ofLp i ^ (2 - 1)) • EuclideanSpace.proj i + (ρ x)⁻¹ • EuclideanSpace.proj k) x
    rw [pd, this.fderiv]; simp [V]; /-> ⊢ -(x.ofLp k * ((ρ x ^ 2)⁻¹ * (2 * x.ofLp k))) + (ρ x)⁻¹ = (ρ x)⁻¹ - 2 * (x.ofLp k * (ρ x)⁻¹) ^ 2 -/ ring
  have c2 : HasCompactSupport fun x => φ x * φ x := c.mul_left
  have s2 := s.mul s
  --> s2 : ContDiff ℝ ∞ fun x => φ x * φ x
  have d2 : ∀ k x, pd k (fun x => φ x * φ x) x = 2 * φ x * pd k φ x := fun k x => by
    --> k : Fin 3;  x : Space  ⊢ pd k (fun x => φ x * φ x) x = 2 * φ x * pd k φ x
    have := s.differentiable (by simp) x
    --> this : DifferentiableAt ℝ φ x
    simp [pd, fderiv_fun_mul this this]; /-> ⊢ φ x * (fderiv ℝ φ x) (EuclideanSpace.single k 1) + φ x * (fderiv ℝ φ x) (EuclideanSpace.single k 1) = 2 * φ x * (fderiv ℝ φ x) (EuclideanSpace.single k 1) -/ ring
  have I : ∀ k, Integrable fun x => (pd k (V k) x / 2 - V k x ^ 2 / 4) * (φ x * φ x) := fun k =>
    int_mul (((pd_cont (sV k) k).div_const _).sub (((sV k).continuous.pow 2).div_const _)) s2.continuous c2
  have key : ∀ k, ∫ x, (pd k (V k) x / 2 - V k x ^ 2 / 4) * (φ x * φ x) ≤ ∫ x, pd k φ x ^ 2 := fun k => by
    --> k : Fin 3
    --> ⊢ ∫ (x : Space), (pd k (V k) x / 2 - V k x ^ 2 / 4) * (φ x * φ x) ≤ ∫ (x : Space), pd k φ x ^ 2
    have m : MemLp (fun x => V k x * φ x) 2 := ((sV k).mul s).continuous.memLp_of_hasCompactSupport c.mul_left
    have a := cs_int m (pd_memLp s c k) le_rfl (-1 / 2)
    --> a : 2 * (-1 / 2) * ∫ (x : Space), V k x * φ x * pd k φ x ∂volume ≤ (-1 / 2) ^ 2 * ∫ (x : Space), (V k x * φ x) ^ 2 ∂volume + ∫ (x : Space), pd k φ x ^ 2 ∂volume
    have b := ibp (sV k) s2 c2 k
    --> b : ∫ (x : Space), V k x * pd k (fun x => φ x * φ x) x = -∫ (x : Space), pd k (V k) x * (φ x * φ x)
    rw [show (fun x => V k x * pd k (fun x => φ x * φ x) x) = fun x => 2 * (V k x * φ x * pd k φ x) from funext fun x => by rw [d2]; ring, integral_const_mul] at b
    --> b : 2 * ∫ (a : Space), V k a * φ a * pd k φ a = -∫ (x : Space), pd k (V k) x * (φ x * φ x)
    rw [show (fun x => (pd k (V k) x / 2 - V k x ^ 2 / 4) * (φ x * φ x)) = fun x => pd k (V k) x * (φ x * φ x) / 2 - (V k x * φ x) ^ 2 / 4 from funext fun x => by ring,
      integral_sub ((int_mul (pd_cont (sV k) k) s2.continuous c2).div_const _) (m.integrable_sq.div_const _), integral_div, integral_div]
    --> ⊢ (∫ (a : Space), pd k (V k) a * (φ a * φ a)) / 2 - (∫ (a : Space), (V k a * φ a) ^ 2) / 4 ≤ ∫ (x : Space), pd k φ x ^ 2
    linarith
  have pt : ∀ x, 3 * R ^ 2 / (2 * ρ x ^ 2) * φ x ^ 2 ≤ ∑ k, (pd k (V k) x / 2 - V k x ^ 2 / 4) * (φ x * φ x) := fun x => by
    --> x : Space
    --> ⊢ 3 * R ^ 2 / (2 * ρ x ^ 2) * φ x ^ 2 ≤ ∑ k, (pd k (V k) x / 2 - V k x ^ 2 / 4) * (φ x * φ x)
    rw [← sum_mul, ← sq]; gcongr ?_ * _
    --> ⊢ 3 * R ^ 2 / (2 * ρ x ^ 2) ≤ ∑ i, (pd i (V i) x / 2 - V i x ^ 2 / 4)
    have h : R ^ 2 = ρ x - (x 0 ^ 2 + x 1 ^ 2 + x 2 ^ 2) := by simp [ρ, Fin.sum_univ_three]
    have := ρp x
    --> this : 0 < ρ x
    simp only [dV]; simp only [Fin.sum_univ_three, V]; rw [h]; generalize ρ x = r at this
    --> r : ℝ;  this : 0 < r
    --> ⊢ 3 * (r - (x.ofLp 0 ^ 2 + x.ofLp 1 ^ 2 + x.ofLp 2 ^ 2)) / (2 * r ^ 2) ≤ (r⁻¹ - 2 * (x.ofLp 0 * r⁻¹) ^ 2) / 2 - (x.ofLp 0 * r⁻¹) ^ 2 / 4 + ((r⁻¹ - 2 * (x.ofLp 1 * r⁻¹) ^ 2) / 2 - (x.ofLp 1 * r⁻¹) ^ 2 / 4) + ((r⁻¹ - 2 * (x.ofLp 2 * r⁻¹) ^ 2) / 2 - (x.ofLp 2 * r⁻¹) ^ 2 / 4)
    have p : 0 ≤ (x 0 ^ 2 + x 1 ^ 2 + x 2 ^ 2) / (4 * r ^ 2) := by positivity
    rw [← sub_nonneg]; refine p.trans_eq ?_; field_simp; /-> ⊢ … * 2 = 4 * (r - x.ofLp 0 ^ 2 * 2) - x.ofLp 0 ^ 2 * 2 + (4 * (r - x.ofLp 1 ^ 2 * 2) - x.ofLp 1 ^ 2 * 2) + (4 * (r - x.ofLp 2 ^ 2 * 2) - x.ofLp 2 ^ 2 * 2) - 4 * 3 * (r - (x.ofLp 0 ^ 2 + x.ofLp 1 ^ 2 + x.ofLp 2 ^ 2)) -/ ring
  have J := (integrable_finsetSum univ fun k _ => I k).const_mul (11 * R ^ 2)
  --> J : Integrable (fun x => 11 * R ^ 2 * ∑ i, (pd i (V i) x / 2 - V i x ^ 2 / 4) * (φ x * φ x)) volume
  rw [energy_eq s c]
  --> ⊢ ∫ (x : Space) in box R R R, φ x ^ 2 ≤ 11 * R ^ 2 * ∑ k, ∫ (x : Space), pd k φ x ^ 2
  refine le_trans ?_ (mul_le_mul_of_nonneg_left (sum_le_sum fun k _ => key k) (by positivity))
  --> ⊢ ∫ (x : Space) in box R R R, φ x ^ 2 ≤ 11 * R ^ 2 * ∑ i, ∫ (x : Space), (pd i (V i) x / 2 - V i x ^ 2 / 4) * (φ x * φ x)
  rw [← integral_finsetSum _ fun k _ => I k, ← integral_const_mul]
  --> ⊢ ∫ (x : Space) in box R R R, φ x ^ 2 ≤ ∫ (a : Space), 11 * R ^ 2 * ∑ i, (pd i (V i) a / 2 - V i a ^ 2 / 4) * (φ a * φ a) ∂volume
  refine le_trans ?_ (setIntegral_le_integral (s := box R R R) J (.of_forall fun x => mul_nonneg (by positivity) (le_trans (by positivity) (pt x))))
  --> ⊢ ∫ (x : Space) in box R R R, φ x ^ 2 ≤ ∫ (x : Space) in box R R R, 11 * R ^ 2 * ∑ i, (pd i (V i) x / 2 - V i x ^ 2 / 4) * (φ x * φ x) ∂volume
  refine setIntegral_mono_on ((s.continuous.pow 2).continuousOn.integrableOn_compact (box_compact _ _ _)) J.integrableOn (box_compact _ _ _).measurableSet fun x ⟨h0, h1, h2⟩ => ?_
  --> x : Space;  x✝ : x ∈ box R R R;  h0 : |x.ofLp 0| ≤ R;  h1 : |x.ofLp 1| ≤ R;  h2 : |x.ofLp 2| ≤ R
  --> ⊢ φ x ^ 2 ≤ 11 * R ^ 2 * ∑ i, (pd i (V i) x / 2 - V i x ^ 2 / 4) * (φ x * φ x)
  refine le_trans ?_ (mul_le_mul_of_nonneg_left (pt x) (by positivity))
  --> ⊢ φ x ^ 2 ≤ 11 * R ^ 2 * (3 * R ^ 2 / (2 * ρ x ^ 2) * φ x ^ 2)
  have : ρ x ≤ 4 * R ^ 2 := by
    have := fun y (h : |y| ≤ R) => sq_le_sq' (abs_le.1 h).1 (abs_le.1 h).2
    --> this : ∀ (y : ℝ), |y| ≤ R → y ^ 2 ≤ R ^ 2
    simp only [ρ, Fin.sum_univ_three]; /-> ⊢ R ^ 2 + (x.ofLp 0 ^ 2 + x.ofLp 1 ^ 2 + x.ofLp 2 ^ 2) ≤ 4 * R ^ 2 -/ linarith [this _ h0, this _ h1, this _ h2]
  have p := ρp x
  --> p : 0 < ρ x
  rw [← mul_assoc]; refine le_mul_of_one_le_left (sq_nonneg _) ?_
  --> ⊢ 1 ≤ 11 * R ^ 2 * (3 * R ^ 2 / (2 * ρ x ^ 2))
  rw [← mul_div_assoc, one_le_div (by positivity)]; /-> ⊢ 2 * ρ x ^ 2 ≤ 11 * R ^ 2 * (3 * R ^ 2) -/ nlinarith

lemma poincare1 {u u' : ℝ → ℝ} {ℓ : ℝ} (hℓ : 0 ≤ ℓ) (d : ∀ x, HasDerivAt u (u' x) x) (c : Continuous u') (u0 : u 0 = 0) :
    ∫ x in -ℓ..ℓ, u x ^ 2 ≤ 4 * ℓ ^ 2 * ∫ x in -ℓ..ℓ, u' x ^ 2 := by
  have cu : Continuous u := continuous_iff_continuousAt.2 fun x => (d x).continuousAt
  have key : ∀ a b e, a ≤ b → (∀ x ∈ Set.Icc a b, (x - e) ^ 2 ≤ ℓ ^ 2) → (b - e) * u b ^ 2 = (a - e) * u a ^ 2 →
      ∫ x in a..b, (u x ^ 2 - 4 * ℓ ^ 2 * u' x ^ 2) ≤ 0 := fun a b e ab h z => by
    --> a b e : ℝ;  ab : a ≤ b;  h : ∀ x ∈ Set.Icc a b, (x - e) ^ 2 ≤ ℓ ^ 2
    --> z : (b - e) * u b ^ 2 = (a - e) * u a ^ 2  ⊢ ∫ (x : ℝ) in a..b, u x ^ 2 - 4 * ℓ ^ 2 * u' x ^ 2 ≤ 0
    have := intervalIntegral.integral_eq_sub_of_hasDerivAt (a := a) (b := b) (f' := fun x => 2 * u x ^ 2 + 4 * (x - e) * u x * u' x)
      (fun x _ => ((((hasDerivAt_id' x).sub_const e).fun_mul ((d x).fun_pow 2)).const_mul 2).congr_deriv (by simp; ring)) (Continuous.intervalIntegrable (by fun_prop) _ _)
    --> this : ∫ (y : ℝ) in a..b, 2 * u y ^ 2 + 4 * (y - e) * u y * u' y = 2 * ((b - e) * u b ^ 2) - 2 * ((a - e) * u a ^ 2)
    rw [z, sub_self] at this
    --> this : ∫ (y : ℝ) in a..b, 2 * u y ^ 2 + 4 * (y - e) * u y * u' y = 0
    refine (intervalIntegral.integral_mono_on ab (Continuous.intervalIntegrable (by fun_prop) _ _) (Continuous.intervalIntegrable (by fun_prop) _ _) fun x hx => ?_).trans_eq this
    --> x : ℝ;  hx : x ∈ Set.Icc a b
    --> ⊢ u x ^ 2 - 4 * ℓ ^ 2 * u' x ^ 2 ≤ 2 * u x ^ 2 + 4 * (x - e) * u x * u' x
    nlinarith [mul_le_mul_of_nonneg_right (h x hx) (sq_nonneg (u' x)), sq_nonneg (u x + 2 * (x - e) * u' x)]
  have := add_nonpos (key (-ℓ) 0 (-ℓ) (by linarith) (fun x h => by nlinarith [h.1, h.2]) (by simp [u0])) (key 0 ℓ ℓ hℓ (fun x h => by nlinarith [h.1, h.2]) (by simp [u0]))
  --> this : (∫ (x : ℝ) in -ℓ..0, u x ^ 2 - 4 * ℓ ^ 2 * u' x ^ 2) + ∫ (x : ℝ) in 0..ℓ, u x ^ 2 - 4 * ℓ ^ 2 * u' x ^ 2 ≤ 0
  rw [intervalIntegral.integral_add_adjacent_intervals, intervalIntegral.integral_sub, intervalIntegral.integral_const_mul] at this
  --> this : (∫ (x : ℝ) in -ℓ..ℓ, u x ^ 2) - 4 * ℓ ^ 2 * ∫ (x : ℝ) in -ℓ..ℓ, u' x ^ 2 ≤ 0
  · linarith
  --> this : ∫ (x : ℝ) in -ℓ..ℓ, u x ^ 2 - 4 * ℓ ^ 2 * u' x ^ 2 ≤ 0
  --> ⊢ IntervalIntegrable (fun x => u x ^ 2) volume (-ℓ) ℓ
  all_goals exact Continuous.intervalIntegrable (by fun_prop) _ _

lemma poincare {φ : Space → ℝ} (s : ContDiff ℝ ∞ φ) (c : HasCompactSupport φ) {a ℓ : ℝ} (hℓ : 0 ≤ ℓ) (one : ∀ x ∈ box a a 0, φ x = 1) :
    ∫ x in box a a ℓ, (φ x - 1) ^ 2 ≤ 4 * ℓ ^ 2 * ∫ x, gradSq φ x := by
  let P : (ℝ × ℝ) × ℝ ≃ᵐ Space := MeasurableEquiv.prodAssoc.trans coords.symm
  have mp : MeasurePreserving P := (coords_mp.symm _).comp volume_preserving_prodAssoc
  have hP : ∀ p z, P (p, z) = !₂[p.1, p.2, 0] + z • EuclideanSpace.single 2 1 := fun p z =>
    coords.injective ((coords.apply_symm_apply _).trans (by simp [coords_apply]; /-> p : ℝ × ℝ;  z : ℝ  ⊢ MeasurableEquiv.prodAssoc (p, z) = (p.1, p.2, z) -/ rfl))
  have le : ∫ x, pd 2 φ x ^ 2 ≤ ∫ x, gradSq φ x := by
    rw [energy_eq s c]; /-> ⊢ ∫ (x : Space), pd 2 φ x ^ 2 ≤ ∑ k, ∫ (x : Space), pd k φ x ^ 2 -/ exact single_le_sum (f := fun k => ∫ x, pd k φ x ^ 2) (fun _ _ => integral_nonneg fun _ => sq_nonneg _) (mem_univ 2)
  refine le_trans ?_ (mul_le_mul_of_nonneg_left le (by positivity))
  --> ⊢ ∫ (x : Space) in box a a ℓ, (φ x - 1) ^ 2 ≤ 4 * ℓ ^ 2 * ∫ (x : Space), pd 2 φ x ^ 2
  have I : Integrable (fun p => (box a a ℓ).indicator (fun x => (φ x - 1) ^ 2) (P p)) (volume.prod volume) := mp.integrable_comp_of_integrable
    ((integrable_indicator_iff (box_compact _ _ _).measurableSet).2 (((s.continuous.sub continuous_const).pow 2).continuousOn.integrableOn_compact (box_compact _ _ _)))
  have J : Integrable (fun p => pd 2 φ (P p) ^ 2) (volume.prod volume) := mp.integrable_comp_of_integrable (pd_memLp s c 2).integrable_sq
  rw [← integral_indicator (box_compact _ _ _).measurableSet, ← mp.integral_comp', ← mp.integral_comp', Measure.volume_eq_prod, integral_prod _ I, integral_prod _ J, ← integral_const_mul]
  --> ⊢ ∫ (x : ℝ × ℝ) (y : ℝ), (box a a ℓ).indicator (fun x => (φ x - 1) ^ 2) (P (x, y)) ≤ ∫ (a : ℝ × ℝ), 4 * ℓ ^ 2 * ∫ (y : ℝ), pd 2 φ (P (a, y)) ^ 2
  refine integral_mono_ae I.integral_prod_left (J.integral_prod_left.const_mul _) ?_
  --> ⊢ (fun x => ∫ (y : ℝ), …) ≤ᵐ[volume] fun a => …
  filter_upwards [J.prod_right_ae] with p hp
  --> p : ℝ × ℝ;  hp : Integrable (fun y => pd 2 φ (P (p, y)) ^ 2) volume
  --> ⊢ ∫ (y : ℝ), (box a a ℓ).indicator (fun x => (φ x - 1) ^ 2) (P (p, y)) ≤ 4 * ℓ ^ 2 * ∫ (y : ℝ), pd 2 φ (P (p, y)) ^ 2
  by_cases q : |p.1| ≤ a ∧ |p.2| ≤ a
  --> q : |p.1| ≤ a ∧ |p.2| ≤ a
  · have := poincare1 (u := fun z => φ (P (p, z)) - 1) (u' := fun z => pd 2 φ (P (p, z))) hℓ (fun z => by
      --> z : ℝ  ⊢ HasDerivAt (fun z => φ (P (p, z)) - 1) (pd 2 φ (P (p, z))) z
      simp only [hP]
      --> ⊢ HasDerivAt (fun z => φ (!₂[p.1, p.2, 0] + z • EuclideanSpace.single 2 1) - 1) (pd 2 φ (!₂[p.1, p.2, 0] + z • EuclideanSpace.single 2 1)) z
      exact (((s.differentiable (by simp) _).hasFDerivAt.comp_hasDerivAt z (((hasDerivAt_id' z).smul_const _).const_add _)).sub_const 1).congr_deriv (by simp [pd]))
      (by simp only [hP]; exact (pd_cont s 2).comp (by fun_prop)) (by rw [one]; simp; /-> ⊢ P (p, 0) ∈ box a a 0 -/ simpa [hP, box] using q)
    --> this : ∫ (x : ℝ) in -ℓ..ℓ, (φ (P (p, x)) - 1) ^ 2 ≤ 4 * ℓ ^ 2 * ∫ (x : ℝ) in -ℓ..ℓ, pd 2 φ (P (p, x)) ^ 2
    simp only [intervalIntegral.integral_of_le (by linarith : -ℓ ≤ ℓ), ← integral_Icc_eq_integral_Ioc] at this
    --> this : ∫ (x : ℝ) in Set.Icc (-ℓ) ℓ, (φ (P (p, x)) - 1) ^ 2 ∂volume ≤ 4 * ℓ ^ 2 * ∫ (x : ℝ) in Set.Icc (-ℓ) ℓ, pd 2 φ (P (p, x)) ^ 2 ∂volume
    refine le_of_eq_of_le ?_ (this.trans (mul_le_mul_of_nonneg_left (setIntegral_le_integral hp (.of_forall fun _ => sq_nonneg _)) (by positivity)))
    --> ⊢ … = ∫ (x : ℝ) in Set.Icc (-ℓ) ℓ, (φ (P (p, x)) - 1) ^ 2 ∂volume
    rw [← integral_indicator measurableSet_Icc]; congr 1; ext z
    --> z : ℝ
    --> ⊢ (box a a ℓ).indicator (fun x => (φ x - 1) ^ 2) (P (p, z)) = (Set.Icc (-ℓ) ℓ).indicator (fun x => (φ (P (p, x)) - 1) ^ 2) z
    have e : P (p, z) ∈ box a a ℓ ↔ z ∈ Set.Icc (-ℓ) ℓ := by simp [hP, box, q.1, q.2]; /-> ⊢ |z| ≤ ℓ ↔ -ℓ ≤ z ∧ z ≤ ℓ -/ exact abs_le
    simp only [Set.indicator, e]
  --> q : ¬(|p.1| ≤ a ∧ |p.2| ≤ a)
  · have : ∀ z, P (p, z) ∉ box a a ℓ := fun z h => q (by simp [hP, box] at h; /-> z : ℝ;  h : |p.1| ≤ a ∧ |p.2| ≤ a ∧ |z| ≤ ℓ  ⊢ |p.1| ≤ a ∧ |p.2| ≤ a -/ tauto)
    simp only [Set.indicator_of_notMem (this _), integral_zero]
    --> ⊢ 0 ≤ 4 * ℓ ^ 2 * ∫ (y : ℝ), pd 2 φ (P (p, y)) ^ 2
    exact mul_nonneg (by positivity) (integral_nonneg fun _ => sq_nonneg _)

variable {n : ℕ} {δ W W' : ℕ → ℝ} {w w' R R' h h' : ℝ} {N e N' e' : ℕ → ℝ → ℝ} {I : ℕ → Prop}

theorem dirichlet (A : Axis n δ W w R N e) (Z : Axis n δ W' w' R' N' e') (eA : IsEven n I h N) (eZ : IsEven n I h' N') (Φ : ℕ → ℕ → ℕ → ℝ)
    (z1 : ∀ j k, ∀ i < n, δ i = 0 → Φ i j k = 0) (z2 : ∀ i k, ∀ j < n, δ j = 0 → Φ i j k = 0) (z3 : ∀ i j, ∀ k < n, δ k = 0 → Φ i j k = 0)
    (one : ∀ i j k, (i < n → I i) → (j < n → I j) → (k < n → I k) → Φ i j k = 1) :
    ∃ φ : Space → ℝ, ContDiff ℝ ∞ φ ∧ HasCompactSupport φ ∧ (∀ x ∈ box h h h', φ x = 1) ∧ ∫ x, gradSq φ x ≤ 8 *
      (Q n (n + 1) (n + 1) (fun i j k => Φ i j k - Φ n j k) W (mw n δ W w) (mw n δ W' w') +
       Q (n + 1) n (n + 1) (fun i j k => Φ i j k - Φ i n k) (mw n δ W w) W (mw n δ W' w') +
       Q (n + 1) (n + 1) n (fun i j k => Φ i j k - Φ i j n) (mw n δ W w) (mw n δ W w) W') := by
  have s := T_smooth A.node A.node Z.node Φ
  --> s : ContDiff ℝ ∞ (T (n + 1) (n + 1) (n + 1) Φ N N N')
  have c := T_cs A.node A.node Z.node Φ
  --> c : HasCompactSupport (T (n + 1) (n + 1) (n + 1) Φ N N N')
  refine ⟨_, s, c, fun x ⟨h0, h1, h2⟩ => ?_, ?_⟩
  --> x : Space;  x✝ : x ∈ box h h h';  h0 : |x.ofLp 0| ≤ h;  h1 : |x.ofLp 1| ≤ h;  h2 : |x.ofLp 2| ≤ h'
  --> ⊢ T (n + 1) (n + 1) (n + 1) Φ N N N' x = 1
  · trans ∑ i ∈ range (n + 1), ∑ j ∈ range (n + 1), ∑ k ∈ range (n + 1), N i (x 0) * (N j (x 1) * N' k (x 2))
    --> ⊢ … = ∑ i ∈ range (n + 1), ∑ j ∈ range (n + 1), ∑ k ∈ range (n + 1), N i (x.ofLp 0) * (N j (x.ofLp 1) * N' k (x.ofLp 2))
    · refine sum_congr rfl fun i _ => sum_congr rfl fun j _ => sum_congr rfl fun k _ => ?_
      --> i : ℕ;  x✝² : i ∈ range (n + 1);  j : ℕ;  x✝¹ : j ∈ range (n + 1);  k : ℕ;  x✝ : k ∈ range (n + 1)
      --> ⊢ Φ i j k * (N i (x.ofLp 0) * (N j (x.ofLp 1) * N' k (x.ofLp 2))) = …
      by_cases p : N i (x 0) * (N j (x 1) * N' k (x 2)) = 0
      --> p : N i (x.ofLp 0) * (N j (x.ofLp 1) * N' k (x.ofLp 2)) = 0
      · rw [p, mul_zero]
      --> p : ¬N i (x.ofLp 0) * (N j (x.ofLp 1) * N' k (x.ofLp 2)) = 0
      rw [one i j k (fun a => by_contra fun b => p (by simp [(eA _ h0).2 i a b])) (fun a => by_contra fun b => p (by simp [(eA _ h1).2 j a b]))
        (fun a => by_contra fun b => p (by simp [(eZ _ h2).2 k a b])), one_mul]
    --> ⊢ ∑ i ∈ range (n + 1), ∑ j ∈ range (n + 1), ∑ k ∈ range (n + 1), N i (x.ofLp 0) * (N j (x.ofLp 1) * N' k (x.ofLp 2)) = 1
    · simp only [← mul_sum, (eA _ h0).1, (eA _ h1).1, (eZ _ h2).1, mul_one]
  --> ⊢ ∫ (x : Space), gradSq (T (n + 1) (n + 1) (n + 1) Φ N N N') x ≤ …
  simp only [energy_eq s c, Fin.sum_univ_three, pd_x A A.node Z.node z1, pd_y A.node A Z.node z2, pd_z A.node A.node Z z3, mul_add]
  --> ⊢ ((∫ (x : Space), T n (n + 1) (n + 1) (fun i j k => Φ i j k - Φ n j k) e N N' x ^ 2) + ∫ (x : Space), T (n + 1) n (n + 1) (fun i j k => Φ i j k - Φ i n k) N e N' x ^ 2) + ∫ (x : Space), T (n + 1) (n + 1) n (fun i j k => Φ i j k - Φ i j n) N N e' x ^ 2 ≤ 8 * … + 8 * … + 8 * …
  exact add_le_add (add_le_add (T_le A.edge A.node Z.node _) (T_le A.node A.edge Z.node _)) (T_le A.node A.node Z.edge _)

theorem thomson {g g' : ℕ} (A : Axis n δ W w R N e) (Z : Axis n δ W' w' R' N' e') (oA : IsOdd n I h g e) (oZ : IsOdd n I h' g' e')
    (hg : g < n) (hg' : g' < n) (Jx Jy Jz q r : ℕ → ℕ → ℕ → ℝ)
    (z1 : ∀ j k, ∀ i < n, δ i = 0 → Jx i j k = 0) (z2 : ∀ i k, ∀ j < n, δ j = 0 → Jy i j k = 0) (z3 : ∀ i j, ∀ k < n, δ k = 0 → Jz i j k = 0)
    (hq : ∀ i j k, ¬(I i ∧ I j ∧ I k) → q i j k = 0)
    (div : ∀ i < n, ∀ j < n, ∀ k < n, (Jx i j k - Jx n j k) + (Jy i j k - Jy i n k) + (Jz i j k - Jz i j n) + q i j k + r i j k = 0)
    {L C : ℝ} (hL : 0 < L) (L1 : R ≤ L) (L2 : R' ≤ L) (hC : 0 ≤ C) {φ : Space → ℝ} (s : ContDiff ℝ ∞ φ) (c : HasCompactSupport φ)
    (one : ∫ x in box h h h', (φ x - 1) ^ 2 ≤ C * ∫ x, gradSq φ x) :
    8 * q g g g' ≤ (√(8 * (Q (n + 1) n n Jx (mw n δ W w) W W' + Q n (n + 1) n Jy W (mw n δ W w) W' + Q n n (n + 1) Jz W W (mw n δ W' w')))
      + √(11 * L ^ 2 * (8 * Q n n n r W W W')) + √(C * (8 * Q n n n q W W W'))) * √(∫ x, gradSq φ x) := by
  have int := fun u => int_mul (T_smooth A.edge A.edge Z.edge u).continuous s.continuous c
  --> int : ∀ (u : ℕ → ℕ → ℕ → ℝ), Integrable (fun x => T n n n u e e e' x * φ x) volume
  let P : (ℕ → ℕ → ℕ → ℝ) → ℝ := fun u => ∫ x, T n n n u e e e' x * φ x
  have add : ∀ u v, P u + P v = P fun i j k => u i j k + v i j k := fun u v => by
    --> u v : ℕ → ℕ → ℕ → ℝ  ⊢ P u + P v = P fun i j k => u i j k + v i j k
    simp only [P]; rw [← integral_add (int u) (int v)]; /-> ⊢ ∫ (a : Space), T n n n u e e e' a * φ a + T n n n v e e e' a * φ a = ∫ (x : Space), T n n n (fun i j k => u i j k + v i j k) e e e' x * φ x -/ simp only [T, add_mul, sum_add_distrib]
  have tot : P (fun i j k => Jx i j k - Jx n j k) + P (fun i j k => Jy i j k - Jy i n k) + P (fun i j k => Jz i j k - Jz i j n) + P q + P r = 0 := by
    simp only [add]
    --> ⊢ (P fun i j k => Jx i j k - Jx n j k + (Jy i j k - Jy i n k) + (Jz i j k - Jz i j n) + q i j k + r i j k) = 0
    refine integral_eq_zero_of_ae (.of_forall fun x => mul_eq_zero_of_left ?_ _)
    --> x : Space  ⊢ T n n n (fun i j k => …) e e e' x = 0
    exact sum_eq_zero fun i hi => sum_eq_zero fun j hj => sum_eq_zero fun k hk => mul_eq_zero_of_left (div i (mem_range.1 hi) j (mem_range.1 hj) k (mem_range.1 hk)) _
  have b1 : |P q + P r| ≤ √(8 * (Q (n + 1) n n Jx (mw n δ W w) W W' + Q n (n + 1) n Jy W (mw n δ W w) W' + Q n n (n + 1) Jz W W (mw n δ W' w'))) * √(∫ x, gradSq φ x) := by
    refine cs_disc fun t => ?_
    --> t : ℝ  ⊢ 2 * t * (P q + P r) ≤ t ^ 2 * … + ∫ (x : Space), gradSq φ x
    have a1 := cs_int (T_memLp A.node A.edge Z.edge Jx) (pd_memLp s c 0) (T_le A.node A.edge Z.edge _) t
    --> a1 : 2 * t * ∫ (x : Space), T (n + 1) n n Jx N e e' x * pd 0 φ x ∂volume ≤ t ^ 2 * (8 * Q (n + 1) n n Jx (mw n δ W w) W W') + ∫ (x : Space), pd 0 φ x ^ 2 ∂volume
    have a2 := cs_int (T_memLp A.edge A.node Z.edge Jy) (pd_memLp s c 1) (T_le A.edge A.node Z.edge _) t
    --> a2 : 2 * t * ∫ (x : Space), T n (n + 1) n Jy e N e' x * pd 1 φ x ∂volume ≤ t ^ 2 * (8 * Q n (n + 1) n Jy W (mw n δ W w) W') + ∫ (x : Space), pd 1 φ x ^ 2 ∂volume
    have a3 := cs_int (T_memLp A.edge A.edge Z.node Jz) (pd_memLp s c 2) (T_le A.edge A.edge Z.node _) t
    --> a3 : 2 * t * ∫ (x : Space), T n n (n + 1) Jz e e N' x * pd 2 φ x ∂volume ≤ t ^ 2 * (8 * Q n n (n + 1) Jz W W (mw n δ W' w')) + ∫ (x : Space), pd 2 φ x ^ 2 ∂volume
    rw [ibp (T_smooth A.node A.edge Z.edge _) s c] at a1
    --> a1 : 2 * t * -∫ (x : Space), pd 0 (T (n + 1) n n Jx N e e') x * φ x ≤ …
    rw [ibp (T_smooth A.edge A.node Z.edge _) s c] at a2
    --> a2 : 2 * t * -∫ (x : Space), pd 1 (T n (n + 1) n Jy e N e') x * φ x ≤ …
    rw [ibp (T_smooth A.edge A.edge Z.node _) s c] at a3
    --> a3 : 2 * t * -∫ (x : Space), pd 2 (T n n (n + 1) Jz e e N') x * φ x ≤ …
    simp only [pd_x A A.edge Z.edge z1, pd_y A.edge A Z.edge z2, pd_z A.edge A.edge Z z3] at a1 a2 a3
    --> a1 : 2 * t * -∫ (x : Space), T n n n (fun i j k => Jx i j k - Jx n j k) e e e' x * φ x ≤ …
    --> a2 : 2 * t * -∫ (x : Space), T n n n (fun i j k => Jy i j k - Jy i n k) e e e' x * φ x ≤ …
    --> a3 : 2 * t * -∫ (x : Space), T n n n (fun i j k => Jz i j k - Jz i j n) e e e' x * φ x ≤ …
    rw [energy_eq s c, Fin.sum_univ_three]; simp only [P] at tot ⊢
    --> tot : ((((∫ (x : Space), T n n n (fun i j k => Jx i j k - Jx n j k) e e e' x * φ x) + ∫ (x : Space), T n n n (fun i j k => Jy i j k - Jy i n k) e e e' x * φ x) + ∫ (x : Space), T n n n (fun i j k => Jz i j k - Jz i j n) e e e' x * φ x) + ∫ (x : Space), T n n n q e e e' x * φ x) + ∫ (x : Space), T n n n r e e e' x * φ x = 0
    --> ⊢ 2 * t * ((∫ (x : Space), T n n n q e e e' x * φ x) + ∫ (x : Space), T n n n r e e e' x * φ x) ≤ … + (((∫ (x : Space), pd 0 φ x ^ 2) + ∫ (x : Space), pd 1 φ x ^ 2) + ∫ (x : Space), pd 2 φ x ^ 2)
    linear_combination a1 + a2 + a3 + 2 * t * tot
  have b2 := cs_box (T_memLp A.edge A.edge Z.edge r) (fun x (hx : x ∉ box L L L) => T_supp A.edge A.edge Z.edge r x fun a => hx ⟨a.1.trans L1, a.2.1.trans L1, a.2.2.trans L2⟩)
    s.continuous (T_le A.edge A.edge Z.edge r) (by positivity) (hardy s c hL)
  --> b2 : |∫ (x : Space), T n n n r e e e' x * φ x| ≤ √(11 * L ^ 2 * (8 * Q n n n r W W W')) * √(∫ (x : Space), gradSq φ x)
  have b3 := cs_box (v := fun x => φ x - 1) (T_memLp A.edge A.edge Z.edge q) (fun x (hx : x ∉ box h h h') => by
    --> x : Space;  hx : x ∉ box h h h'  ⊢ T n n n q e e e' x = 0
    refine sum_eq_zero fun i hi => sum_eq_zero fun j hj => sum_eq_zero fun k hk => ?_
    --> i : ℕ;  hi : i ∈ range n;  j : ℕ;  hj : j ∈ range n;  k : ℕ;  hk : k ∈ range n
    --> ⊢ q i j k * (e i (x.ofLp 0) * (e j (x.ofLp 1) * e' k (x.ofLp 2))) = 0
    by_cases p : I i ∧ I j ∧ I k
    --> p : I i ∧ I j ∧ I k
    · simp only [box, Set.mem_ofPred_eq, not_and_or, not_le, mem_range] at hx hi hj hk
      --> hx : h < |x.ofLp 0| ∨ h < |x.ofLp 1| ∨ h' < |x.ofLp 2|;  hi : i < n;  hj : j < n;  hk : k < n
      rcases hx with a | a | a
      --> a : h < |x.ofLp 0|
      exacts [by simp [(oA i hi p.1).1 _ a], by simp [(oA j hj p.2.1).1 _ a], by simp [(oZ k hk p.2.2).1 _ a]]
    --> p : ¬(I i ∧ I j ∧ I k)
    · simp [hq i j k p]) (s.continuous.sub continuous_const) (T_le A.edge A.edge Z.edge q) hC one
  --> b3 : |∫ (x : Space), T n n n q e e e' x * (φ x - 1)| ≤ √(C * (8 * Q n n n q W W W')) * √(∫ (x : Space), gradSq φ x)
  have ch : ∫ x, T n n n q e e e' x = -8 * q g g g' := by
    rw [T_int A.edge A.edge Z.edge]
    --> ⊢ ∑ i ∈ range n, ∑ j ∈ range n, ∑ k ∈ range n, q i j k * ((∫ (x : ℝ), e i x) * ((∫ (x : ℝ), e j x) * ∫ (x : ℝ), e' k x)) = -8 * q g g g'
    trans ∑ i ∈ range n, ∑ j ∈ range n, ∑ k ∈ range n, if k = g' then if j = g then if i = g then -8 * q i j k else 0 else 0 else 0
    --> ⊢ … = ∑ i ∈ range n, ∑ j ∈ range n, ∑ k ∈ range n, if k = g' then if j = g then if i = g then -8 * q i j k else 0 else 0 else 0
    · refine sum_congr rfl fun i hi => sum_congr rfl fun j hj => sum_congr rfl fun k hk => ?_
      --> i : ℕ;  hi : i ∈ range n;  j : ℕ;  hj : j ∈ range n;  k : ℕ;  hk : k ∈ range n
      --> ⊢ q i j k * ((∫ (x : ℝ), e i x) * ((∫ (x : ℝ), e j x) * ∫ (x : ℝ), e' k x)) = if k = g' then if j = g then if i = g then -8 * q i j k else 0 else 0 else 0
      by_cases p : I i ∧ I j ∧ I k
      --> p : I i ∧ I j ∧ I k
      · rw [(oA i (mem_range.1 hi) p.1).2, (oA j (mem_range.1 hj) p.2.1).2, (oZ k (mem_range.1 hk) p.2.2).2]; /-> ⊢ q i j k * ((if i = g then -2 else 0) * ((if j = g then -2 else 0) * if k = g' then -2 else 0)) = … -/ split_ifs <;> ring
      --> p : ¬(I i ∧ I j ∧ I k)
      · simp [hq i j k p]
    --> ⊢ (∑ i ∈ range n, ∑ j ∈ range n, ∑ k ∈ range n, if k = g' then if j = g then if i = g then -8 * q i j k else 0 else 0 else 0) = -8 * q g g g'
    · simp [hg, hg']
  simp only [mul_sub, mul_one] at b3
  --> b3 : |∫ (x : Space), T n n n q e e e' x * φ x - T n n n q e e e' x| ≤ …
  rw [integral_sub (int q) ((T_smooth A.edge A.edge Z.edge q).continuous.integrable_of_hasCompactSupport (T_cs A.edge A.edge Z.edge q)), ch] at b3
  --> b3 : |(∫ (a : Space), T n n n q e e e' a * φ a) - -8 * q g g g'| ≤ …
  rw [abs_le] at b1 b2 b3; simp only [P] at b1
  --> b1 : -(… * √(∫ (x : Space), gradSq φ x)) ≤ (∫ (x : Space), T n n n q e e e' x * φ x) + ∫ (x : Space), T n n n r e e e' x * φ x ∧ (∫ (x : Space), T n n n q e e e' x * φ x) + ∫ (x : Space), T n n n r e e e' x * φ x ≤ √(8 * (Q (n + 1) n n Jx (mw n δ W w) W W' + Q n (n + 1) n Jy W (mw n δ W w) W' + Q n n (n + 1) Jz W W (mw n δ W' w'))) * √(∫ (x : Space), gradSq φ x)
  --> b2 : -(… * √(∫ (x : Space), gradSq φ x)) ≤ ∫ (x : Space), T n n n r e e e' x * φ x ∧ ∫ (x : Space), T n n n r e e e' x * φ x ≤ √(11 * L ^ 2 * (8 * Q n n n r W W W')) * √(∫ (x : Space), gradSq φ x)
  --> b3 : -(√(C * (8 * Q n n n q W W W')) * √(∫ (x : Space), gradSq φ x)) ≤ … ∧ (∫ (a : Space), T n n n q e e e' a * φ a) - -8 * q g g g' ≤ …
  linarith [b1.1, b2.2, b3.2]

end Cap
end

/-! # Fast upper bounds on sums with the Cauchy kernel -/
noncomputable section
namespace Cap
open Finset

/-- The kernel, without the triples inside the conductor and those with two zero frequencies. -/
def ker (ng : ℕ) (δ : ℕ → ℝ) (inn : ℕ → ℕ) (i j k : ℕ) : ℝ :=
  if (inn i = 1 ∧ inn j = 1 ∧ inn k = 1) ∨ (i < ng ∧ j < ng) ∨ (i < ng ∧ k < ng) ∨ (j < ng ∧ k < ng) then 0 else 1 / (δ i + δ j + δ k)

structure Grid (n ng : ℕ) (δ : ℕ → ℝ) (inn : ℕ → ℕ) : Prop where
  le : ng ≤ n
  zero : ∀ j < ng, δ j = 0
  pos : ∀ j < n, ng ≤ j → 0 < δ j
  step : ∀ j < n, δ (j - 1) ≤ δ j
  bit : ∀ j, inn j = 0 ∨ inn j = 1

lemma Grid.nonneg {n ng δ inn} (G : Grid n ng δ inn) {j} (h : j < n) : 0 ≤ δ j :=
  (lt_or_ge j ng).elim (fun a => (G.zero j a).ge) fun a => (G.pos j h a).le

lemma Grid.mono {n ng δ inn} (G : Grid n ng δ inn) {i j} (le : i ≤ j) (h : j < n) : δ i ≤ δ j := by
  induction j, le using Nat.le_induction with
  --> h : i < n  ⊢ δ i ≤ δ i
  | base => rfl
  --> ih : j < n → δ i ≤ δ j;  h : j + 1 < n  ⊢ δ i ≤ δ (j + 1)
  | succ j _ ih => exact (ih (by omega)).trans (G.step _ h)

def alt (c : ℕ → ℝ) (P : ℕ) (y : ℝ) : ℝ := ∑ p ∈ range (P + 1), c p * (-y) ^ p

def tail (c : ℕ → ℝ) (P : ℕ) (y : ℝ) (p : ℕ) : ℝ := ∑ q ∈ range (P + 1 - p), c (p + q) * (-y) ^ q

/-- `h` takes `s` steps of Horner's rule. -/
def Hor (c : ℕ → ℝ) (P : ℕ) (y : ℝ) (s : ℕ) (h : ℕ → ℝ → ℝ) : Prop := ∀ p, h p (tail c P y (p + s)) = tail c P y p

lemma tail_zero {c P y p} (h : P < p) : tail c P y p = 0 := by simp [tail, Nat.sub_eq_zero_of_le h]

lemma Hor.one {c P y} {h : ℕ → ℝ → ℝ} (e : ∀ p a, h p a = if P < p then 0 else c p - y * a) : Hor c P y 1 h := fun p => by
  --> ⊢ h p (tail c P y (p + 1)) = tail c P y p
  rw [e]; split_ifs with a
  --> a : P < p  ⊢ 0 = tail c P y p
  · rw [tail_zero a]
  --> a : ¬P < p  ⊢ c p - y * tail c P y (p + 1) = tail c P y p
  rw [tail, tail, show P + 1 - p = P + 1 - (p + 1) + 1 by omega, sum_range_succ', sub_eq_neg_add, ← neg_mul, mul_sum]
  --> ⊢ ∑ i ∈ range (P + 1 - (p + 1)), -y * (c (p + 1 + i) * (-y) ^ i) + c p = ∑ k ∈ range (P + 1 - (p + 1)), c (p + (k + 1)) * (-y) ^ (k + 1) + c (p + 0) * (-y) ^ 0
  congr 1
  --> ⊢ ∑ i ∈ range (P + 1 - (p + 1)), -y * (c (p + 1 + i) * (-y) ^ i) = ∑ k ∈ range (P + 1 - (p + 1)), c (p + (k + 1)) * (-y) ^ (k + 1)
  · exact sum_congr rfl fun q _ => by rw [add_assoc, add_comm 1]; /-> q : ℕ;  x✝ : q ∈ range (P + 1 - (p + 1))  ⊢ -y * (c (p + (q + 1)) * (-y) ^ q) = c (p + (q + 1)) * (-y) ^ (q + 1) -/ ring
  --> ⊢ c p = c (p + 0) * (-y) ^ 0
  · simp

lemma Hor.four {c P y s h} (H : Hor c P y s h) {g : ℕ → ℝ → ℝ}
    (e : ∀ p a, g p a = if P < p then 0 else h p (h (p + s) (h (p + 2 * s) (h (p + 3 * s) a)))) {t} (ht : t = 4 * s) : Hor c P y t g := fun p => by
  --> ⊢ g p (tail c P y (p + t)) = tail c P y p
  rw [e]; split_ifs with a
  --> a : P < p  ⊢ 0 = tail c P y p
  · rw [tail_zero a]
  --> a : ¬P < p  ⊢ h p (h (p + s) (h (p + 2 * s) (h (p + 3 * s) (tail c P y (p + t))))) = tail c P y p
  rw [show p + t = p + 3 * s + s by omega, H, show p + 3 * s = p + 2 * s + s by omega, H, show p + 2 * s = p + s + s by omega, H, H]

lemma Hor.eq {c P y s h} (H : Hor c P y s h) (lt : P < s) : h 0 0 = alt c P y := by
  have := H 0; rw [tail_zero (by omega)] at this; /-> this : h 0 0 = tail c P y 0 -/ simpa [tail, alt] using this

lemma geom {x z : ℝ} (hx : 0 ≤ x) (hz : 0 < z) (P : ℕ) :
    1 / (x + z) = 1 / z * ∑ p ∈ range (P + 1), (-(x / z)) ^ p + (-(x / z)) ^ (P + 1) / (x + z) := by
  have := geom_sum_mul_neg (-(x / z)) (P + 1)
  --> this : (∑ i ∈ range (P + 1), (-(x / z)) ^ i) * (1 - -(x / z)) = 1 - (-(x / z)) ^ (P + 1)
  rw [show (-(x / z)) ^ (P + 1) = 1 - (∑ p ∈ range (P + 1), (-(x / z)) ^ p) * (1 - -(x / z)) by linarith]
  --> ⊢ 1 / (x + z) = … + (1 - (∑ p ∈ range (P + 1), (-(x / z)) ^ p) * (1 - -(x / z))) / (x + z)
  generalize ∑ p ∈ range (P + 1), (-(x / z)) ^ p = s
  --> s : ℝ  ⊢ 1 / (x + z) = 1 / z * s + (1 - s * (1 - -(x / z))) / (x + z)
  field_simp; /-> ⊢ z = (x + z) * s + (z - s * (z - -x)) -/ ring

lemma geom_le {w x z : ℝ} (hw : 0 ≤ w) (hx : 0 ≤ x) (hz : 0 < z) (h : ℕ) :
    w / (x + z) ≤ ∑ p ∈ range (2 * h + 1), w * (1 / z * (-(x / z)) ^ p) := by
  rw [← mul_sum, ← mul_sum, ← mul_one_div, geom hx hz (2 * h)]; gcongr _ * ?_
  --> ⊢ 1 / z * ∑ p ∈ range (2 * h + 1), (-(x / z)) ^ p + (-(x / z)) ^ (2 * h + 1) / (x + z) ≤ 1 / z * ∑ i ∈ range (2 * h + 1), (-(x / z)) ^ i
  rw [Odd.neg_pow ⟨h, rfl⟩, neg_div]; simp only [add_le_iff_nonpos_right, neg_nonpos]; /-> ⊢ 0 ≤ (x / z) ^ (2 * h + 1) / (x + z) -/ positivity

/-- `γ` averages the partial sums of the geometric series, with an error of at most `β` for ratios up to `θ`. -/
def Accel (γ : ℕ → ℝ) (P : ℕ) (θ β : ℝ) : Prop := ∃ l : ℕ → ℝ, (∀ q ∈ range (P + 1), 0 ≤ l q) ∧ ∑ q ∈ range (P + 1), l q = 1 ∧
  (∀ p ≤ P, γ p = ∑ q ∈ range (P + 1 - p), l (p + q)) ∧ ∀ t, 0 ≤ t → t ≤ θ → |∑ q ∈ range (P + 1), l q * (-t) ^ q| ≤ β

lemma Accel.plain (P θ) : Accel (fun _ => 1) P θ (θ ^ P) := by
  refine ⟨fun q => if q = P then 1 else 0, fun _ _ => by positivity, by simp, fun p h => ?_, fun t a b => ?_⟩
  --> p : ℕ;  h : p ≤ P
  --> ⊢ (fun x => 1) p = ∑ q ∈ range (P + 1 - p), (fun q => if q = P then 1 else 0) (p + q)
  · rw [sum_eq_single_of_mem (P - p) (by rw [mem_range]; omega) fun q _ e => if_neg (by omega), if_pos (by omega)]
  --> t : ℝ;  a : 0 ≤ t;  b : t ≤ θ
  --> ⊢ |∑ q ∈ range (P + 1), (fun q => if q = P then 1 else 0) q * (-t) ^ q| ≤ θ ^ P
  · simpa [abs_of_nonneg a] using pow_le_pow_left₀ a b P

lemma Accel.err {γ P θ β} (A : Accel γ P θ β) {x z α : ℝ} (hx : 0 ≤ x) (hz : 0 < z) (hθ : x / z ≤ θ) (S : ℕ) (α0 : 0 ≤ α) (hα : S < P → 2 * (x / z) ^ S ≤ α) :
    0 ≤ β ∧ |1 / (x + z) - 1 / z * ∑ p ∈ range (P + 1), γ p * if p ≤ S then (-(x / z)) ^ p else 0| ≤ x / z ^ 2 * (α + β) := by
  obtain ⟨l, l0, l1, hγ, hβ⟩ := A
  --> l : ℕ → ℝ;  l0 : ∀ q ∈ range (P + 1), 0 ≤ l q;  l1 : ∑ q ∈ range (P + 1), l q = 1
  --> hγ : ∀ p ≤ P, γ p = ∑ q ∈ range (P + 1 - p), l (p + q)
  --> hβ : ∀ (t : ℝ), 0 ≤ t → t ≤ θ → |∑ q ∈ range (P + 1), l q * (-t) ^ q| ≤ β
  have t0 : 0 ≤ x / z := by positivity
  replace hβ := hβ _ t0 hθ
  --> hβ : |∑ q ∈ range (P + 1), l q * (-(x / z)) ^ q| ≤ β
  have β0 := (abs_nonneg _).trans hβ
  --> β0 : 0 ≤ β
  have gm := geom hx hz
  --> gm : ∀ (P : ℕ), 1 / (x + z) = 1 / z * ∑ p ∈ range (P + 1), (-(x / z)) ^ p + (-(x / z)) ^ (P + 1) / (x + z)
  have sz : |-(x / z) / (x + z)| ≤ x / z ^ 2 := by
    rw [neg_div, abs_neg, abs_of_nonneg (by positivity)]; /-> ⊢ x / z / (x + z) ≤ x / z ^ 2 -/ exact (div_le_div_of_nonneg_left t0 hz (by linarith)).trans_eq (by ring)
  generalize x / z = t at *
  --> t : ℝ;  hθ : t ≤ θ;  hα : S < P → 2 * t ^ S ≤ α;  t0 : 0 ≤ t
  --> hβ : |∑ q ∈ range (P + 1), l q * (-t) ^ q| ≤ β
  --> gm : ∀ (P : ℕ), 1 / (x + z) = 1 / z * ∑ p ∈ range (P + 1), (-t) ^ p + (-t) ^ (P + 1) / (x + z)
  --> sz : |-t / (x + z)| ≤ x / z ^ 2
  --> ⊢ 0 ≤ β ∧ |1 / (x + z) - 1 / z * ∑ p ∈ range (P + 1), γ p * if p ≤ S then (-t) ^ p else 0| ≤ x / z ^ 2 * (α + β)
  have e1 : (∑ p ∈ range (P + 1), γ p * if p ≤ S then (-t) ^ p else 0) = ∑ q ∈ range (P + 1), l q * ∑ p ∈ range (min q S + 1), (-t) ^ p := by
    rw [sum_congr rfl fun p hp => by rw [hγ p (mem_range_succ_iff.1 hp), sum_mul], ← sum_range_diag_flip]
    --> ⊢ (∑ m ∈ range (P + 1), ∑ k ∈ range (m + 1), l (k + (m - k)) * if k ≤ S then (-t) ^ k else 0) = …
    refine sum_congr rfl fun q _ => ?_
    --> q : ℕ;  x✝ : q ∈ range (P + 1)
    --> ⊢ (∑ k ∈ range (q + 1), l (k + (q - k)) * if k ≤ S then (-t) ^ k else 0) = …
    rw [show range (min q S + 1) = (range (q + 1)).filter (· ≤ S) by ext p; simp only [mem_range, mem_filter]; omega, sum_filter, mul_sum]
    --> ⊢ … = ∑ i ∈ range (q + 1), l q * if i ≤ S then (-t) ^ i else 0
    exact sum_congr rfl fun p hp => by rw [Nat.add_sub_cancel' (mem_range_succ_iff.1 hp)]
  have e2 : 1 / (x + z) - 1 / z * ∑ q ∈ range (P + 1), l q * ∑ p ∈ range (min q S + 1), (-t) ^ p = -t / (x + z) * ∑ q ∈ range (P + 1), l q * (-t) ^ min q S := by
    rw [show 1 / (x + z) = ∑ q ∈ range (P + 1), l q * (1 / (x + z)) by rw [← sum_mul, l1, one_mul], mul_sum, mul_sum, ← sum_sub_distrib]
    --> ⊢ ∑ x_1 ∈ range (P + 1), (l x_1 * (1 / (x + z)) - 1 / z * (l x_1 * ∑ p ∈ range (min x_1 S + 1), (-t) ^ p)) = ∑ i ∈ range (P + 1), -t / (x + z) * (l i * (-t) ^ min i S)
    exact sum_congr rfl fun q _ => by rw [gm (min q S)]; /-> q : ℕ;  x✝ : q ∈ range (P + 1)  ⊢ l q * (1 / z * ∑ p ∈ range (min q S + 1), (-t) ^ p + (-t) ^ (min q S + 1) / (x + z)) - 1 / z * (l q * ∑ p ∈ range (min q S + 1), (-t) ^ p) = -t / (x + z) * (l q * (-t) ^ min q S) -/ ring
  have avg : ∀ (u : ℕ → ℝ) (M : ℝ), (∀ q, |u q| ≤ M) → |∑ q ∈ range (P + 1), l q * u q| ≤ M := fun u M h =>
    (abs_sum_le_sum_abs _ _).trans ((sum_le_sum (g := fun q => l q * M) fun q hq => by
      --> u : ℕ → ℝ;  M : ℝ;  h : ∀ (q : ℕ), |u q| ≤ M;  q : ℕ;  hq : q ∈ range (P + 1)
      --> ⊢ |l q * u q| ≤ l q * M
      rw [abs_mul, abs_of_nonneg (l0 q hq)]; exact mul_le_mul_of_nonneg_left (h q) (l0 q hq)).trans_eq (by rw [← sum_mul, l1, one_mul]))
  rw [e1, e2, abs_mul]
  --> ⊢ 0 ≤ β ∧ |-t / (x + z)| * |∑ q ∈ range (P + 1), l q * (-t) ^ min q S| ≤ x / z ^ 2 * (α + β)
  refine ⟨β0, mul_le_mul sz ?_ (abs_nonneg _) (by positivity)⟩
  --> ⊢ |∑ q ∈ range (P + 1), l q * (-t) ^ min q S| ≤ α + β
  rcases le_or_gt P S with h | h
  --> h : P ≤ S
  · rw [sum_congr rfl fun q hq => by rw [min_eq_left ((mem_range_succ_iff.1 hq).trans h)]]; /-> ⊢ |∑ q ∈ range (P + 1), l q * (-t) ^ q| ≤ α + β -/ linarith
  --> h : S < P
  have ab : ∀ q, |(-t) ^ q| = t ^ q := fun q => by rw [abs_pow, abs_neg, abs_of_nonneg t0]
  have := hα h
  --> this : 2 * t ^ S ≤ α
  rcases le_total 1 t with o | o
  --> o : 1 ≤ t
  · linarith [avg (fun q => (-t) ^ min q S) (t ^ S) fun q => by rw [ab]; /-> q : ℕ  ⊢ t ^ min q S ≤ t ^ S -/ exact pow_le_pow_right₀ o (min_le_right _ _)]
  --> o : t ≤ 1
  have := avg (fun q => (-t) ^ min q S - (-t) ^ q) α fun q => by
    --> q : ℕ  ⊢ |(-t) ^ min q S - (-t) ^ q| ≤ α
    rcases le_total q S with e | e
    --> e : q ≤ S
    · simpa [min_eq_left e]
    --> e : S ≤ q
    · rw [min_eq_right e]; refine (abs_sub _ _).trans ?_; rw [ab, ab]; /-> ⊢ t ^ S + t ^ q ≤ α -/ linarith [pow_le_pow_of_le_one t0 o e]
  --> this : |∑ q ∈ range (P + 1), l q * ((-t) ^ min q S - (-t) ^ q)| ≤ α
  simp only [mul_sub, sum_sub_distrib] at this
  --> this : |∑ x ∈ range (P + 1), l x * (-t) ^ min x S - ∑ x ∈ range (P + 1), l x * (-t) ^ x| ≤ α
  linarith [(abs_sub_abs_le_abs_sub _ _).trans this]

lemma alt_shift (c : ℕ → ℝ) (N : ℕ) (t x : ℝ) :
    alt c N (t + x) = alt (fun p => ∑ q ∈ range (N + 1 - p), ((p + q).choose p : ℝ) * (-x) ^ q * c (p + q)) N t := by
  simp only [alt, sum_mul]; rw [← sum_range_diag_flip]; refine sum_congr rfl fun n _ => ?_
  --> n : ℕ;  x✝ : n ∈ range (N + 1)
  --> ⊢ c n * (-(t + x)) ^ n = ∑ k ∈ range (n + 1), ↑((k + (n - k)).choose k) * (-x) ^ (n - k) * c (k + (n - k)) * (-t) ^ k
  rw [neg_add, add_pow, mul_sum]
  --> ⊢ ∑ i ∈ range (n + 1), c n * ((-t) ^ i * (-x) ^ (n - i) * ↑(n.choose i)) = …
  exact sum_congr rfl fun p hp => by rw [Nat.add_sub_cancel' (mem_range_succ_iff.1 hp)]; /-> p : ℕ;  hp : p ∈ range (n + 1)  ⊢ c n * ((-t) ^ p * (-x) ^ (n - p) * ↑(n.choose p)) = ↑(n.choose p) * (-x) ^ (n - p) * c n * (-t) ^ p -/ ring

lemma alt_add (c d : ℕ → ℝ) (N t) : alt c N t + alt d N t = alt (fun p => c p + d p) N t := by simp only [alt, add_mul, sum_add_distrib]

lemma low_le {w x t z : ℝ} (hw : 0 ≤ w) (hx : 0 ≤ x) (ht : 0 ≤ t) (hz : 0 < z) (h : ℕ) : w / (x + (t + z)) ≤
    alt (fun p => (1 / z) ^ (p + 1) * ∑ q ∈ range (2 * h + 1 - p), ((p + q).choose p : ℝ) * (w * x ^ q * (-(1 / z)) ^ q)) (2 * h) t := by
  rw [← add_assoc, add_comm x]
  --> ⊢ w / (t + x + z) ≤ …
  refine (geom_le hw (add_nonneg ht hx) hz h).trans_eq (Eq.trans ?_ ((alt_shift (fun n => w * (1 / z) ^ (n + 1)) (2 * h) t x).trans ?_))
  --> ⊢ ∑ p ∈ range (2 * h + 1), w * (1 / z * (-((t + x) / z)) ^ p) = alt (fun n => w * (1 / z) ^ (n + 1)) (2 * h) (t + x)
  · generalize t + x = s; /-> s : ℝ  ⊢ ∑ p ∈ range (2 * h + 1), w * (1 / z * (-(s / z)) ^ p) = alt (fun n => w * (1 / z) ^ (n + 1)) (2 * h) s -/ exact sum_congr rfl fun _ _ => by ring
  --> ⊢ alt (fun p => ∑ q ∈ range (2 * h + 1 - p), ↑((p + q).choose p) * (-x) ^ q * (w * (1 / z) ^ (p + q + 1))) (2 * h) t = …
  · congr 1; ext p; rw [mul_sum]; /-> p : ℕ  ⊢ … = ∑ i ∈ range (2 * h + 1 - p), (1 / z) ^ (p + 1) * (↑((p + i).choose p) * (w * x ^ i * (-(1 / z)) ^ i)) -/ exact sum_congr rfl fun _ _ => by ring

lemma alt_cut (c : ℕ → ℝ) {P N : ℕ} (h : P ≤ N) {t T z : ℝ} (t0 : 0 ≤ t) (tT : t ≤ T) (Tz : T ≤ z) (hz : 0 < z) :
    alt c N t ≤ (∑ p ∈ range (N + 1), |c p * (-z) ^ p|) * (T / z) ^ (P + 1) + alt c P t := by
  have T0 := t0.trans tT
  --> T0 : 0 ≤ T
  rw [alt, alt, show range (P + 1) = (range (N + 1)).filter (· ≤ P) by ext p; simp only [mem_range, mem_filter]; omega, sum_filter, sum_mul, ← sum_add_distrib]
  --> ⊢ ∑ p ∈ range (N + 1), c p * (-t) ^ p ≤ ∑ x ∈ range (N + 1), (|c x * (-z) ^ x| * (T / z) ^ (P + 1) + if x ≤ P then c x * (-t) ^ x else 0)
  refine sum_le_sum fun p _ => ?_
  --> p : ℕ;  x✝ : p ∈ range (N + 1)
  --> ⊢ c p * (-t) ^ p ≤ |c p * (-z) ^ p| * (T / z) ^ (P + 1) + if p ≤ P then c p * (-t) ^ p else 0
  split_ifs with e
  --> e : p ≤ P  ⊢ c p * (-t) ^ p ≤ |c p * (-z) ^ p| * (T / z) ^ (P + 1) + c p * (-t) ^ p
  · exact le_add_of_nonneg_left (by positivity)
  --> e : ¬p ≤ P  ⊢ c p * (-t) ^ p ≤ |c p * (-z) ^ p| * (T / z) ^ (P + 1) + 0
  rw [add_zero, show c p * (-t) ^ p = c p * (-z) ^ p * (t / z) ^ p by rw [mul_assoc, ← mul_pow]; congr 2; /-> ⊢ -t = -z * (t / z) -/ field_simp]
  --> ⊢ c p * (-z) ^ p * (t / z) ^ p ≤ |c p * (-z) ^ p| * (T / z) ^ (P + 1)
  exact mul_le_mul (le_abs_self _) ((show _ ≤ (T / z) ^ p by gcongr).trans (pow_le_pow_of_le_one (by positivity) ((div_le_one hz).2 Tz) (by omega))) (by positivity) (abs_nonneg _)

lemma pairs (u : ℕ → ℝ) (i L : ℕ) : ∑ t ∈ range ((L + 1) / 2), (u (i + 2 * t) + if i + 2 * t + 1 < i + L then u (i + 2 * t + 1) else 0) = ∑ t ∈ range L, u (i + t) := by
  have : ∀ m, 2 * m ≤ L → ∑ t ∈ range m, (u (i + 2 * t) + if i + 2 * t + 1 < i + L then u (i + 2 * t + 1) else 0) = ∑ t ∈ range (2 * m), u (i + t) := fun m h => by
    --> m : ℕ;  h : 2 * m ≤ L  ⊢ ∑ t ∈ range m, … = ∑ t ∈ range (2 * m), u (i + t)
    induction m with
    --> h : 2 * 0 ≤ L  ⊢ ∑ t ∈ range 0, … = ∑ t ∈ range (2 * 0), u (i + t)
    | zero => simp
    --> ih : 2 * m ≤ L → ∑ t ∈ range m, (u (i + 2 * t) + if i + 2 * t + 1 < i + L then u (i + 2 * t + 1) else 0) = ∑ t ∈ range (2 * m), u (i + t)
    --> h : 2 * (m + 1) ≤ L  ⊢ ∑ t ∈ range (m + 1), … = ∑ t ∈ range (2 * (m + 1)), u (i + t)
    | succ m ih => rw [sum_range_succ, ih (by omega), if_pos (by omega), mul_add, sum_range_add]; /-> ⊢ ∑ t ∈ range (2 * m), u (i + t) + (u (i + 2 * m) + u (i + 2 * m + 1)) = ∑ x ∈ range (2 * m), u (i + x) + ∑ x ∈ range (2 * 1), u (i + (2 * m + x)) -/ simp [sum_range_succ, add_assoc]
  obtain ⟨m, rfl | rfl⟩ := L.even_or_odd'
  --> m : ℕ
  --> this : ∀ (m_1 : ℕ), 2 * m_1 ≤ 2 * m → ∑ t ∈ range m_1, (u (i + 2 * t) + if i + 2 * t + 1 < i + 2 * m then u (i + 2 * t + 1) else 0) = ∑ t ∈ range (2 * m_1), u (i + t)
  --> ⊢ ∑ t ∈ range ((2 * m + 1) / 2), (u (i + 2 * t) + if i + 2 * t + 1 < i + 2 * m then u (i + 2 * t + 1) else 0) = ∑ t ∈ range (2 * m), u (i + t)
  · rw [show (2 * m + 1) / 2 = m by omega, this m le_rfl]
  --> m : ℕ
  --> this : ∀ (m_1 : ℕ), 2 * m_1 ≤ 2 * m + 1 → ∑ t ∈ range m_1, (u (i + 2 * t) + if i + 2 * t + 1 < i + (2 * m + 1) then u (i + 2 * t + 1) else 0) = ∑ t ∈ range (2 * m_1), u (i + t)
  --> ⊢ ∑ t ∈ range ((2 * m + 1 + 1) / 2), (u (i + 2 * t) + if i + 2 * t + 1 < i + (2 * m + 1) then u (i + 2 * t + 1) else 0) = ∑ t ∈ range (2 * m + 1), u (i + t)
  · rw [show (2 * m + 1 + 1) / 2 = m + 1 by omega, sum_range_succ, this m (by omega), if_neg (by omega), add_zero, sum_range_succ]

lemma quad {m s : ℕ → ℝ} (h : ∀ A, s A = m (4 * A) + m (4 * A + 1) + m (4 * A + 2) + m (4 * A + 3)) (A : ℕ) :
    ∑ t ∈ range (A / 4), s t + ∑ t ∈ range (A % 4), m (4 * (A / 4) + t) = ∑ t ∈ range A, m t := by
  have : ∀ B, ∑ t ∈ range B, s t = ∑ t ∈ range (4 * B), m t := fun B => by
    --> B : ℕ  ⊢ ∑ t ∈ range B, s t = ∑ t ∈ range (4 * B), m t
    induction B with
    --> ⊢ ∑ t ∈ range 0, s t = ∑ t ∈ range (4 * 0), m t
    | zero => simp
    --> ih : ∑ t ∈ range B, s t = ∑ t ∈ range (4 * B), m t
    --> ⊢ ∑ t ∈ range (B + 1), s t = ∑ t ∈ range (4 * (B + 1)), m t
    | succ B ih => rw [sum_range_succ, ih, h, mul_add, sum_range_add]; /-> ⊢ ∑ t ∈ range (4 * B), m t + (m (4 * B) + m (4 * B + 1) + m (4 * B + 2) + m (4 * B + 3)) = ∑ x ∈ range (4 * B), m x + ∑ x ∈ range (4 * 1), m (4 * B + x) -/ simp [sum_range_succ]
  rw [this, ← sum_range_add, Nat.div_add_mod]

/-- The part of a row that is on the near side of the diagonal, for `j` in block `J`. -/
def row (bd len own : ℕ → ℕ) (F : ℕ → ℝ) (J j : ℕ) : ℝ :=
  if own J = 1 then ∑ i ∈ range (bd J), F i + (∑ s ∈ range (len J), F (bd J + s)) / 2 else ∑ i ∈ range j, F i + F j / 2

def half (nb : ℕ) (bd len own : ℕ → ℕ) (F : ℕ → ℕ → ℝ) : ℝ :=
  ∑ J ∈ range nb, ∑ t ∈ range (len J), row bd len own (fun i => F i (bd J + t)) J (bd J + t)

lemma half_add {bd len : ℕ → ℕ} (hbd : ∀ J, bd J = ∑ I ∈ range J, len I) (own nb) {F G : ℕ → ℕ → ℝ} (h : ∀ i j, G i j = F j i) :
    half nb bd len own F + half nb bd len own G = ∑ j ∈ range (bd nb), ∑ i ∈ range (bd nb), F i j := by
  induction nb with
  --> ⊢ half 0 bd len own F + half 0 bd len own G = ∑ j ∈ range (bd 0), ∑ i ∈ range (bd 0), F i j
  | zero => simp [half, hbd]
  | succ J ih =>
    --> J : ℕ;  ih : half J bd len own F + half J bd len own G = ∑ j ∈ range (bd J), ∑ i ∈ range (bd J), F i j
    --> ⊢ half (J + 1) bd len own F + half (J + 1) bd len own G = ∑ j ∈ range (bd (J + 1)), ∑ i ∈ range (bd (J + 1)), F i j
    have e : bd (J + 1) = bd J + len J := by rw [hbd, hbd, sum_range_succ]
    simp only [half] at ih ⊢
    --> ih : ∑ J ∈ range J, ∑ t ∈ range (len J), row bd len own (fun i => F i (bd J + t)) J (bd J + t) + ∑ J ∈ range J, ∑ t ∈ range (len J), row bd len own (fun i => G i (bd J + t)) J (bd J + t) = …
    --> ⊢ ∑ J ∈ range (J + 1), ∑ t ∈ range (len J), row bd len own (fun i => F i (bd J + t)) J (bd J + t) + ∑ J ∈ range (J + 1), ∑ t ∈ range (len J), row bd len own (fun i => G i (bd J + t)) J (bd J + t) = …
    rw [sum_range_succ, sum_range_succ, add_add_add_comm, ih, e]
    --> ⊢ ∑ j ∈ range (bd J), ∑ i ∈ range (bd J), F i j + (… + …) = ∑ j ∈ range (bd J + len J), ∑ i ∈ range (bd J + len J), F i j
    by_cases o : own J = 1 <;> simp only [row, o, if_true, if_false, h]
    --> o : own J = 1
    --> ⊢ … + (∑ t ∈ range (len J), (∑ x ∈ range (bd J), F x (bd J + t) + (∑ x ∈ range (len J), F (bd J + x) (bd J + t)) / 2) + ∑ t ∈ range (len J), (∑ x ∈ range (bd J), F (bd J + t) x + (∑ x ∈ range (len J), F (bd J + t) (bd J + x)) / 2)) = …
    · simp only [sum_range_add, sum_add_distrib, ← sum_div]
      rw [sum_comm (f := fun t i => F (bd J + t) i), sum_comm (f := fun t s => F (bd J + t) (bd J + s))]; ring
    --> o : ¬own J = 1
    --> ⊢ … + (∑ t ∈ range (len J), (∑ x ∈ range (bd J + t), F x (bd J + t) + F (bd J + t) (bd J + t) / 2) + ∑ t ∈ range (len J), (∑ x ∈ range (bd J + t), F (bd J + t) x + F (bd J + t) (bd J + t) / 2)) = …
    · generalize len J = L
      --> L : ℕ
      --> ⊢ … + (∑ t ∈ range L, … + ∑ t ∈ range L, …) = ∑ j ∈ range (bd J + L), ∑ i ∈ range (bd J + L), F i j
      induction L with
      --> ⊢ … + (∑ t ∈ range 0, … + ∑ t ∈ range 0, …) = ∑ j ∈ range (bd J + 0), ∑ i ∈ range (bd J + 0), F i j
      | zero => simp
      --> ih : … + (∑ t ∈ range L, (∑ x ∈ range (bd J + t), F x (bd J + t) + F (bd J + t) (bd J + t) / 2) + ∑ t ∈ range L, (∑ x ∈ range (bd J + t), F (bd J + t) x + F (bd J + t) (bd J + t) / 2)) = ∑ j ∈ range (bd J + L), ∑ i ∈ range (bd J + L), F i j
      --> ⊢ … + (∑ t ∈ range (L + 1), … + ∑ t ∈ range (L + 1), …) = ∑ j ∈ range (bd J + (L + 1)), ∑ i ∈ range (bd J + (L + 1)), F i j
      | succ L ih => simp only [← add_assoc (bd J), sum_range_succ, sum_add_distrib] at ih ⊢; /-> ih : … + (∑ x ∈ range L, ∑ x_1 ∈ range (bd J + x), F x_1 (bd J + x) + ∑ x ∈ range L, F (bd J + x) (bd J + x) / 2 + (∑ x ∈ range L, ∑ x_1 ∈ range (bd J + x), F (bd J + x) x_1 + ∑ x ∈ range L, F (bd J + x) (bd J + x) / 2)) = …  ⊢ (long) -/ linarith

structure Blocks (n ng nb : ℕ) (bd len own top fi ps pt : ℕ → ℕ) : Prop where
  hbd : ∀ J, bd J = ∑ I ∈ range J, len I
  one : bd 1 = ng
  last : bd nb = n
  pos : ∀ J < nb, 0 < len J
  top1 : ∀ J, own J = 1 → top J = J + 1
  top0 : ∀ J, own J ≠ 1 → top J ≤ J
  fi0 : ∀ J < nb, 0 < fi J
  first : ∀ J < nb, ∀ I < top J, pt J ≤ ps I ∨ fi I ≤ J

section
variable {n ng nb : ℕ} {bd len own top fi ps pt inn : ℕ → ℕ} {δ : ℕ → ℝ}

lemma Blocks.succ (B : Blocks n ng nb bd len own top fi ps pt) (J) : bd (J + 1) = bd J + len J := by rw [B.hbd, B.hbd, sum_range_succ]

lemma Blocks.mono (B : Blocks n ng nb bd len own top fi ps pt) : Monotone bd := monotone_nat_of_le_succ fun J => by simp [B.succ]

lemma Blocks.sum (B : Blocks n ng nb bd len own top fi ps pt) (F : ℕ → ℝ) (J) :
    ∑ i ∈ range (bd J), F i = ∑ I ∈ range J, ∑ s ∈ range (len I), F (bd I + s) := by
  induction J with
  --> ⊢ ∑ i ∈ range (bd 0), F i = ∑ I ∈ range 0, ∑ s ∈ range (len I), F (bd I + s)
  | zero => simp [B.hbd]
  --> ih : ∑ i ∈ range (bd J), F i = ∑ I ∈ range J, ∑ s ∈ range (len I), F (bd I + s)
  --> ⊢ ∑ i ∈ range (bd (J + 1)), F i = ∑ I ∈ range (J + 1), ∑ s ∈ range (len I), F (bd I + s)
  | succ J ih => rw [B.succ, sum_range_add, ih, sum_range_succ]

theorem cross_le (G : Grid n ng δ inn) (B : Blocks n ng nb bd len own top fi ps pt) {k : ℕ} (hk : k < n) {f f0 g : ℕ → ℝ} {γ : ℕ → ℕ → ℝ} {β : ℕ → ℝ}
    (hγ : ∀ J < nb, Accel (γ J) (pt J) (δ (bd (top J) - 1) / (δ (bd J) + δ k)) (β J))
    (hf : ∀ i, f i = if i < ng ∧ k < ng then 0 else f0 i) {mom cf coef : ℕ → ℕ → ℕ → ℝ} {field : ℕ → ℕ → ℝ}
    (hmom : ∀ e I p, mom e I p = if p ≤ ps I then ∑ t ∈ range (len I), (if inn (bd I + t) * inn k = e then f (bd I + t) * δ (bd I + t) ^ p else 0) else 0)
    (hcf : ∀ e J p, cf e J p = if pt J < p then 0 else γ J p * if own J = 1 then ∑ I ∈ range J, mom e I p + mom e J p / 2 else ∑ I ∈ range (top J), mom e I p)
    (hcoef : ∀ e J p, coef e J p = if e < inn k then cf 0 J p + cf 1 J p else cf 0 J p)
    (hfield : ∀ J < nb, ∀ j, field J j = 1 / (δ j + δ k) * alt (coef (inn j * inn k) J) (pt J) (1 / (δ j + δ k)) + if own J = 1 then 0 else
      (∑ t ∈ range (j - bd (top J)), if inn (bd (top J) + t) * inn k * (inn j * inn k) = 1 then 0 else f (bd (top J) + t) / (δ (bd (top J) + t) + (δ j + δ k))) +
      (if inn j * inn k * (inn j * inn k) = 1 then 0 else f j / (δ j + (δ j + δ k))) / 2) :
    |half nb bd len own (fun i j => f0 i * g j * ker ng δ inn i j k) -
      ∑ J ∈ range nb, if J = 0 then 0 else ∑ t ∈ range (len J), g (bd J + t) * field J (bd J + t)| ≤
    ∑ J ∈ range nb, if J = 0 then 0 else (∑ t ∈ range (len J), |g (bd J + t)|) / (δ (bd J) + δ k) ^ 2 *
      ∑ I ∈ range (top J), (∑ s ∈ range (len I), |f (bd I + s)|) * δ (bd (I + 1) - 1) *
        ((if fi I < nb then 2 * (δ (bd (I + 1) - 1) / (δ (bd (fi I)) + δ k)) ^ ps I else 0) + β J) := by
  rw [half, ← sum_sub_distrib]
  --> ⊢ |∑ x ∈ range nb, (∑ t ∈ range (len x), row bd len own (fun i => f0 i * g (bd x + t) * ker ng δ inn i (bd x + t) k) x (bd x + t) - if x = 0 then 0 else ∑ t ∈ range (len x), g (bd x + t) * field x (bd x + t))| ≤ …
  refine (abs_sum_le_sum_abs _ _).trans (sum_le_sum fun J hJ => ?_)
  --> J : ℕ;  hJ : J ∈ range nb
  --> ⊢ |∑ t ∈ range (len J), row bd len own (fun i => f0 i * g (bd J + t) * ker ng δ inn i (bd J + t) k) J (bd J + t) - if J = 0 then 0 else ∑ t ∈ range (len J), g (bd J + t) * field J (bd J + t)| ≤ …
  rw [mem_range] at hJ
  --> hJ : J < nb
  split_ifs with J0
  --> J0 : J = 0  ⊢ |… - 0| ≤ 0
  · have b0 : bd 0 = 0 := by simp [B.hbd]
    have l0 : len 0 = ng := by simpa [B.hbd] using B.one
    rw [J0, sub_zero, abs_nonpos_iff, l0]
    --> ⊢ ∑ t ∈ range ng, row bd len own (fun i => f0 i * g (bd 0 + t) * ker ng δ inn i (bd 0 + t) k) 0 (bd 0 + t) = 0
    refine sum_eq_zero fun t ht => ?_
    --> t : ℕ;  ht : t ∈ range ng
    rw [mem_range] at ht
    --> ht : t < ng
    have z : ∀ i < ng, f0 i * g t * ker ng δ inn i t k = 0 := fun i hi => by simp [ker, hi, ht]
    simp only [row, b0, l0, zero_add]
    --> ⊢ (if own 0 = 1 then ∑ x ∈ range 0, f0 x * g t * ker ng δ inn x t k + (∑ x ∈ range ng, f0 x * g t * ker ng δ inn x t k) / 2 else ∑ x ∈ range t, f0 x * g t * ker ng δ inn x t k + f0 t * g t * ker ng δ inn t t k / 2) = 0
    rw [sum_eq_zero fun i hi => z i (by simp at hi), sum_eq_zero fun i hi => z i (mem_range.1 hi), sum_eq_zero fun i hi => z i ((mem_range.1 hi).trans ht), z t ht]; /-> ⊢ (if own 0 = 1 then 0 + 0 / 2 else 0 + 0 / 2) = 0 -/ simp
  --> J0 : ¬J = 0
  --> ⊢ |∑ t ∈ range (len J), row bd len own (fun i => f0 i * g (bd J + t) * ker ng δ inn i (bd J + t) k) J (bd J + t) - ∑ t ∈ range (len J), g (bd J + t) * field J (bd J + t)| ≤ (∑ t ∈ range (len J), |g (bd J + t)|) / (δ (bd J) + δ k) ^ 2 * ∑ I ∈ range (top J), (∑ s ∈ range (len I), |f (bd I + s)|) * δ (bd (I + 1) - 1) * ((if fi I < nb then 2 * (δ (bd (I + 1) - 1) / (δ (bd (fi I)) + δ k)) ^ ps I else 0) + β J)
  rw [← sum_sub_distrib, sum_div, sum_mul]
  --> ⊢ |∑ x ∈ range (len J), (row bd len own (fun i => f0 i * g (bd J + x) * ker ng δ inn i (bd J + x) k) J (bd J + x) - g (bd J + x) * field J (bd J + x))| ≤ ∑ i ∈ range (len J), |g (bd J + i)| / (δ (bd J) + δ k) ^ 2 * …
  refine (abs_sum_le_sum_abs _ _).trans (sum_le_sum fun t ht => ?_)
  --> t : ℕ;  ht : t ∈ range (len J)
  --> ⊢ |row bd len own (fun i => f0 i * g (bd J + t) * ker ng δ inn i (bd J + t) k) J (bd J + t) - g (bd J + t) * field J (bd J + t)| ≤ |g (bd J + t)| / (δ (bd J) + δ k) ^ 2 * …
  rw [mem_range] at ht
  --> ht : t < len J
  have Jn : bd (J + 1) ≤ n := B.last ▸ B.mono hJ
  have Jg : ng ≤ bd J := B.one ▸ B.mono (by omega)
  have Js := B.succ J
  --> Js : bd (J + 1) = bd J + len J
  have tJ : top J ≤ J + 1 := by by_cases o : own J = 1; /-> o : own J = 1 -/ exacts [(B.top1 J o).le, (B.top0 J o).trans J.le_succ]
  generalize hj : bd J + t = j
  --> j : ℕ;  hj : bd J + t = j
  --> ⊢ |row bd len own (fun i => f0 i * g j * ker ng δ inn i j k) J j - g j * field J j| ≤ |g j| / (δ (bd J) + δ k) ^ 2 * …
  have k0 := G.nonneg hk
  --> k0 : 0 ≤ δ k
  have ZJ : 0 < δ (bd J) + δ k := by linarith [G.pos (bd J) (by omega) Jg]
  have Jj : δ (bd J) ≤ δ j := G.mono (by omega) (by omega)
  have Z : 0 < δ j + δ k := by linarith
  obtain ⟨u, hu⟩ : ∃ u : ℕ → ℝ, ∀ i, u i = if inn i * inn k * (inn j * inn k) = 1 then 0 else f i := ⟨_, fun _ => rfl⟩
  have e1 : ∀ i, f0 i * g j * ker ng δ inn i j k = g j * (u i / (δ i + (δ j + δ k))) := fun i => by
    --> i : ℕ  ⊢ f0 i * g j * ker ng δ inn i j k = g j * (u i / (δ i + (δ j + δ k)))
    have : ¬j < ng := by omega
    by_cases p : i < ng ∧ k < ng <;> rcases G.bit i with a | a <;> rcases G.bit j with b | b <;> rcases G.bit k with c | c <;>
      simp [ker, hu, hf, a, b, c, p, this] <;> ring
  have e2 : ∀ i, (if inn i * inn k * (inn j * inn k) = 1 then 0 else f i / (δ i + (δ j + δ k))) = u i / (δ i + (δ j + δ k)) := fun i => by
    --> i : ℕ
    --> ⊢ (if inn i * inn k * (inn j * inn k) = 1 then 0 else f i / (δ i + (δ j + δ k))) = u i / (δ i + (δ j + δ k))
    rw [hu]; /-> ⊢ … = (if inn i * inn k * (inn j * inn k) = 1 then 0 else f i) / (δ i + (δ j + δ k)) -/ split_ifs <;> simp
  let ω : ℕ → ℝ := fun I => if I = J then 1 / 2 else 1
  have e3 : ∀ m : ℕ → ℝ, (if own J = 1 then ∑ I ∈ range J, m I + m J / 2 else ∑ I ∈ range (top J), m I) = ∑ I ∈ range (top J), ω I * m I := fun m => by
    --> m : ℕ → ℝ
    --> ⊢ (if own J = 1 then ∑ I ∈ range J, m I + m J / 2 else ∑ I ∈ range (top J), m I) = ∑ I ∈ range (top J), ω I * m I
    split_ifs with o
    --> o : own J = 1  ⊢ ∑ I ∈ range J, m I + m J / 2 = ∑ I ∈ range (top J), ω I * m I
    · rw [B.top1 J o, sum_range_succ]; congr 1
      --> ⊢ ∑ I ∈ range J, m I = ∑ x ∈ range J, ω x * m x
      · exact sum_congr rfl fun I hI => by simp [ω, (mem_range.1 hI).ne]
      --> ⊢ m J / 2 = ω J * m J
      · simp [ω]; /-> ⊢ m J / 2 = 2⁻¹ * m J -/ ring
    --> o : ¬own J = 1  ⊢ ∑ I ∈ range (top J), m I = ∑ I ∈ range (top J), ω I * m I
    · exact sum_congr rfl fun I hI => by simp [ω, ((mem_range.1 hI).trans_le (B.top0 J o)).ne]
  have e4 : ∀ F : ℕ → ℝ, row bd len own (fun i => g j * F i) J j = g j * (∑ I ∈ range (top J), ω I * ∑ s ∈ range (len I), F (bd I + s) +
      if own J = 1 then 0 else ∑ s ∈ range (j - bd (top J)), F (bd (top J) + s) + F j / 2) := fun F => by
    --> F : ℕ → ℝ
    --> ⊢ row bd len own (fun i => g j * F i) J j = g j * (∑ I ∈ range (top J), ω I * ∑ s ∈ range (len I), F (bd I + s) + if own J = 1 then 0 else ∑ s ∈ range (j - bd (top J)), F (bd (top J) + s) + F j / 2)
    rw [← e3]; simp only [row, ← B.sum, ← mul_sum]; split_ifs with o
    --> o : own J = 1
    --> ⊢ g j * ∑ i ∈ range (bd J), F i + (g j * ∑ i ∈ range (len J), F (bd J + i)) / 2 = g j * (∑ i ∈ range (bd J), F i + (∑ i ∈ range (len J), F (bd J + i)) / 2 + 0)
    · ring
    --> o : ¬own J = 1
    --> ⊢ g j * ∑ i ∈ range j, F i + g j * F j / 2 = g j * (∑ i ∈ range (bd (top J)), F i + (… + F j / 2))
    · have := B.mono (B.top0 J o)
      --> this : bd (top J) ≤ bd J
      rw [← add_assoc, ← sum_range_add, Nat.add_sub_cancel' (by omega)]; /-> ⊢ g j * ∑ i ∈ range j, F i + g j * F j / 2 = g j * (∑ x ∈ range j, F x + F j / 2) -/ ring
  have e5 : ∀ p ∈ range (pt J + 1), coef (inn j * inn k) J p = γ J p * ∑ I ∈ range (top J), ω I * ∑ s ∈ range (len I), if p ≤ ps I then u (bd I + s) * δ (bd I + s) ^ p else 0 := fun p hp => by
    --> p : ℕ;  hp : p ∈ range (pt J + 1)
    --> ⊢ coef (inn j * inn k) J p = γ J p * ∑ I ∈ range (top J), ω I * ∑ s ∈ range (len I), if p ≤ ps I then u (bd I + s) * δ (bd I + s) ^ p else 0
    have : ¬pt J < p := by rw [mem_range] at hp; /-> hp : p < pt J + 1 -/ omega
    simp only [hcoef, hcf, this, if_false, e3 fun I => mom _ I p, ← sum_add_distrib, ← mul_add]
    --> ⊢ (if inn j * inn k < inn k then γ J p * ∑ x ∈ range (top J), ω x * (mom 0 x p + mom 1 x p) else γ J p * ∑ I ∈ range (top J), ω I * mom 0 I p) = …
    split_ifs with a <;> refine congrArg _ (sum_congr rfl fun I _ => congrArg _ ?_) <;> by_cases q : p ≤ ps I <;>
      simp only [hmom, q, if_true, if_false, ← sum_add_distrib, add_zero, sum_const_zero] <;> refine sum_congr rfl fun s _ => ?_ <;>
      rcases G.bit (bd I + s) with x | x <;> rcases G.bit j with y | y <;> rcases G.bit k with z | z <;> simp [hu, x, y, z] at a ⊢
  have e6 : 1 / (δ j + δ k) * alt (coef (inn j * inn k) J) (pt J) (1 / (δ j + δ k)) = ∑ I ∈ range (top J), ω I * ∑ s ∈ range (len I),
      u (bd I + s) * (1 / (δ j + δ k) * ∑ p ∈ range (pt J + 1), γ J p * if p ≤ ps I then (-(δ (bd I + s) / (δ j + δ k))) ^ p else 0) := by
    rw [alt, sum_congr rfl fun p hp => by rw [e5 p hp]]
    --> ⊢ 1 / (δ j + δ k) * ∑ p ∈ range (pt J + 1), (γ J p * ∑ I ∈ range (top J), ω I * ∑ s ∈ range (len I), if p ≤ ps I then u (bd I + s) * δ (bd I + s) ^ p else 0) * (-(1 / (δ j + δ k))) ^ p = …
    simp only [mul_sum, sum_mul]
    --> ⊢ ∑ x ∈ range (pt J + 1), ∑ x_1 ∈ range (top J), ∑ i ∈ range (len x_1), 1 / (δ j + δ k) * (γ J x * (ω x_1 * if x ≤ ps x_1 then u (bd x_1 + i) * δ (bd x_1 + i) ^ x else 0) * (-(1 / (δ j + δ k))) ^ x) = ∑ x ∈ range (top J), ∑ x_1 ∈ range (len x), ∑ i ∈ range (pt J + 1), ω x * (u (bd x + x_1) * (1 / (δ j + δ k) * (γ J i * if i ≤ ps x then (-(δ (bd x + x_1) / (δ j + δ k))) ^ i else 0)))
    refine sum_comm.trans (sum_congr rfl fun I _ => sum_comm.trans (sum_congr rfl fun s _ => ?_))
    --> I : ℕ;  x✝¹ : I ∈ range (top J);  s : ℕ;  x✝ : s ∈ range (len I)
    --> ⊢ ∑ x ∈ range (pt J + 1), 1 / (δ j + δ k) * (γ J x * (ω I * if x ≤ ps I then u (bd I + s) * δ (bd I + s) ^ x else 0) * (-(1 / (δ j + δ k))) ^ x) = ∑ i ∈ range (pt J + 1), ω I * (u (bd I + s) * (1 / (δ j + δ k) * (γ J i * if i ≤ ps I then (-(δ (bd I + s) / (δ j + δ k))) ^ i else 0)))
    refine sum_congr rfl fun p _ => ?_
    --> p : ℕ;  x✝ : p ∈ range (pt J + 1)
    --> ⊢ 1 / (δ j + δ k) * (γ J p * (ω I * if p ≤ ps I then u (bd I + s) * δ (bd I + s) ^ p else 0) * (-(1 / (δ j + δ k))) ^ p) = ω I * (u (bd I + s) * (1 / (δ j + δ k) * (γ J p * if p ≤ ps I then (-(δ (bd I + s) / (δ j + δ k))) ^ p else 0)))
    generalize δ j + δ k = z
    --> z : ℝ
    --> ⊢ 1 / z * (… * (-(1 / z)) ^ p) = ω I * (u (bd I + s) * (1 / z * (γ J p * if p ≤ ps I then (-(δ (bd I + s) / z)) ^ p else 0)))
    split_ifs <;> ring
  simp only [e1]
  --> ⊢ |row bd len own (fun i => g j * (u i / (δ i + (δ j + δ k)))) J j - g j * field J j| ≤ …
  rw [e4, hfield J hJ, e6]; simp only [e2]
  rw [← mul_sub, add_sub_add_right_eq_sub, abs_mul, div_mul_eq_mul_div, mul_div_assoc, ← sum_sub_distrib, sum_div]
  gcongr _ * ?_
  refine (abs_sum_le_sum_abs _ _).trans (sum_le_sum fun I hI => ?_)
  --> I : ℕ;  hI : I ∈ range (top J)
  --> ⊢ |ω I * ∑ s ∈ range (len I), u (bd I + s) / (δ (bd I + s) + (δ j + δ k)) - ω I * ∑ s ∈ range (len I), u (bd I + s) * (1 / (δ j + δ k) * ∑ p ∈ range (pt J + 1), γ J p * if p ≤ ps I then (-(δ (bd I + s) / (δ j + δ k))) ^ p else 0)| ≤ … / (δ (bd J) + δ k) ^ 2
  rw [← mul_sub, abs_mul, ← sum_sub_distrib, sum_mul, sum_mul, sum_div]
  --> ⊢ |ω I| * |∑ x ∈ range (len I), (u (bd I + x) / (δ (bd I + x) + (δ j + δ k)) - u (bd I + x) * (1 / (δ j + δ k) * ∑ p ∈ range (pt J + 1), γ J p * if p ≤ ps I then (-(δ (bd I + x) / (δ j + δ k))) ^ p else 0))| ≤ ∑ i ∈ range (len I), |f (bd I + i)| * δ (bd (I + 1) - 1) * … / (δ (bd J) + δ k) ^ 2
  refine (mul_le_of_le_one_left (abs_nonneg _) (by simp only [ω]; split_ifs <;> norm_num [abs_le])).trans ((abs_sum_le_sum_abs _ _).trans (sum_le_sum fun s hs => ?_))
  --> s : ℕ;  hs : s ∈ range (len I)
  --> ⊢ |u (bd I + s) / (δ (bd I + s) + (δ j + δ k)) - u (bd I + s) * (1 / (δ j + δ k) * ∑ p ∈ range (pt J + 1), γ J p * if p ≤ ps I then (-(δ (bd I + s) / (δ j + δ k))) ^ p else 0)| ≤ |f (bd I + s)| * δ (bd (I + 1) - 1) * … / (δ (bd J) + δ k) ^ 2
  rw [mem_range] at hI hs
  --> hI : I < top J;  hs : s < len I
  have := B.succ I
  --> this : bd (I + 1) = bd I + len I
  have : bd (I + 1) ≤ bd (top J) := B.mono hI
  have := B.mono tJ
  --> this : bd (top J) ≤ bd (J + 1)
  have : ng ≤ bd (fi I) := B.one ▸ B.mono (B.fi0 I (by omega))
  generalize hi : bd I + s = i
  --> i : ℕ;  hi : bd I + s = i
  --> ⊢ |u i / (δ i + (δ j + δ k)) - u i * (1 / (δ j + δ k) * ∑ p ∈ range (pt J + 1), γ J p * if p ≤ ps I then (-(δ i / (δ j + δ k))) ^ p else 0)| ≤ |f i| * δ (bd (I + 1) - 1) * … / (δ (bd J) + δ k) ^ 2
  have i0 : 0 ≤ δ i := G.nonneg (by omega)
  have i1 : δ i ≤ δ (bd (I + 1) - 1) := G.mono (by omega) (by omega)
  have i2 : δ i ≤ δ (bd (top J) - 1) := G.mono (by omega) (by omega)
  have := i0.trans i1
  --> this : 0 ≤ δ (bd (I + 1) - 1)
  have := i0.trans i2
  --> this : 0 ≤ δ (bd (top J) - 1)
  have uf : |u i| ≤ |f i| := by rw [hu]; /-> ⊢ |if inn i * inn k * (inn j * inn k) = 1 then 0 else f i| ≤ |f i| -/ split_ifs <;> simp
  have ZI : fi I < nb → 0 < δ (bd (fi I)) + δ k := fun h => by
    --> h : fi I < nb  ⊢ 0 < δ (bd (fi I)) + δ k
    have := B.succ (fi I); have := B.pos _ h; have : bd (fi I + 1) ≤ n := B.last ▸ B.mono h
    linarith [G.pos (bd (fi I)) (by omega) (by omega)]
  generalize hα : (if fi I < nb then 2 * (δ (bd (I + 1) - 1) / (δ (bd (fi I)) + δ k)) ^ ps I else 0) = α
  --> α : ℝ;  hα : (if fi I < nb then 2 * (δ (bd (I + 1) - 1) / (δ (bd (fi I)) + δ k)) ^ ps I else 0) = α
  --> ⊢ … ≤ |f i| * δ (bd (I + 1) - 1) * (α + β J) / (δ (bd J) + δ k) ^ 2
  have α0 : 0 ≤ α := by
    rw [← hα]; split_ifs with h
    --> h : fi I < nb  ⊢ 0 ≤ 2 * (δ (bd (I + 1) - 1) / (δ (bd (fi I)) + δ k)) ^ ps I
    · have := ZI h; /-> this : 0 < δ (bd (fi I)) + δ k -/ positivity
    --> h : ¬fi I < nb  ⊢ 0 ≤ 0
    · rfl
  obtain ⟨β0, err⟩ := (hγ J hJ).err i0 Z (by gcongr) (ps I) α0 fun h => by
    --> h : ps I < pt J  ⊢ 2 * (δ i / (δ j + δ k)) ^ ps I ≤ α
    have le := (B.first J hJ I hI).resolve_left (by omega)
    --> le : fi I ≤ J
    have := B.mono le
    --> this : bd (fi I) ≤ bd J
    have := ZI (by omega)
    --> this : 0 < δ (bd (fi I)) + δ k
    have : δ (bd (fi I)) ≤ δ j := G.mono (by omega) (by omega)
    rw [← hα, if_pos (by omega)]; /-> ⊢ 2 * (δ i / (δ j + δ k)) ^ ps I ≤ 2 * (δ (bd (I + 1) - 1) / (δ (bd (fi I)) + δ k)) ^ ps I -/ gcongr
  --> β0 : 0 ≤ β J
  --> err : |1 / (δ i + (δ j + δ k)) - 1 / (δ j + δ k) * ∑ p ∈ range (pt J + 1), γ J p * if p ≤ ps I then (-(δ i / (δ j + δ k))) ^ p else 0| ≤ δ i / (δ j + δ k) ^ 2 * (α + β J)
  rw [← mul_one_div (u i), ← mul_sub, abs_mul]
  --> ⊢ |u i| * |1 / (δ i + (δ j + δ k)) - 1 / (δ j + δ k) * …| ≤ …
  exact (mul_le_mul uf (err.trans (mul_le_mul_of_nonneg_right (show _ ≤ δ (bd (I + 1) - 1) / (δ (bd J) + δ k) ^ 2 by gcongr) (by positivity)))
    (abs_nonneg _) (abs_nonneg _)).trans_eq (by ring)

lemma taylor_le (s : Finset ℕ) {w z : ℕ → ℝ} {x : ℝ} (hx : 0 ≤ x) (h : ℕ) (hw : ∀ i ∈ s, w i = 0 ∨ 0 ≤ w i ∧ 0 < z i) :
    ∑ i ∈ s, w i / (x + z i) ≤ alt (fun p => ∑ i ∈ s, w i * (1 / z i) ^ (p + 1)) (2 * h) x := by
  simp only [alt, sum_mul]; rw [sum_comm]
  --> ⊢ ∑ i ∈ s, w i / (x + z i) ≤ ∑ y ∈ s, ∑ x_1 ∈ range (2 * h + 1), w y * (1 / z y) ^ (x_1 + 1) * (-x) ^ x_1
  refine sum_le_sum fun i hi => ?_
  --> i : ℕ;  hi : i ∈ s
  --> ⊢ w i / (x + z i) ≤ ∑ x_1 ∈ range (2 * h + 1), w i * (1 / z i) ^ (x_1 + 1) * (-x) ^ x_1
  rcases hw i hi with e | e
  --> e : w i = 0
  · simp [e]
  --> e : 0 ≤ w i ∧ 0 < z i
  exact (geom_le e.1 hx e.2 h).trans_eq (sum_congr rfl fun p _ => by ring)

lemma high_le (G : Grid n ng δ inn) {w : ℕ → ℝ} (hw : ∀ i < n, 0 ≤ w i) (w0 : ∀ i < ng, w i = 0) {z : ℝ} (hz : 0 < z) {lo hi : ℕ} (h : lo + hi ≤ n) (b : ℕ) :
    ∑ i ∈ range n, w i / (δ i + z) ≤ ∑ i ∈ range lo, w i / (δ i + z) +
      alt (fun p => ∑ i ∈ range hi, w (n - 1 - i) * (1 / δ (n - 1 - i)) ^ (p + 1)) (2 * b) z + ∑ t ∈ range (n - hi - lo), w (lo + t) / (δ (lo + t) + z) := by
  rw [show range n = range (lo + (n - hi - lo) + hi) by congr 1; omega, sum_range_add, sum_range_add, add_right_comm]
  --> ⊢ ∑ x ∈ range lo, w x / (δ x + z) + ∑ x ∈ range hi, w (lo + (n - hi - lo) + x) / (δ (lo + (n - hi - lo) + x) + z) + ∑ x ∈ range (n - hi - lo), w (lo + x) / (δ (lo + x) + z) ≤ …
  refine add_le_add (add_le_add le_rfl ?_) le_rfl
  --> ⊢ ∑ x ∈ range hi, w (lo + (n - hi - lo) + x) / (δ (lo + (n - hi - lo) + x) + z) ≤ alt (fun p => ∑ i ∈ range hi, w (n - 1 - i) * (1 / δ (n - 1 - i)) ^ (p + 1)) (2 * b) z
  refine le_of_eq_of_le ?_ (taylor_le _ hz.le b fun i hi => ?_)
  --> ⊢ … = ∑ i ∈ range hi, w (n - 1 - i) / (z + δ (n - 1 - i))
  · rw [← sum_range_reflect]; refine sum_congr rfl fun i h => ?_
    --> i : ℕ;  h : i ∈ range hi
    --> ⊢ w (lo + (n - hi - lo) + (hi - 1 - i)) / (δ (lo + (n - hi - lo) + (hi - 1 - i)) + z) = w (n - 1 - i) / (z + δ (n - 1 - i))
    rw [mem_range] at h; /-> h : i < hi -/ rw [show lo + (n - hi - lo) + (hi - 1 - i) = n - 1 - i by omega, add_comm z]
  --> h : lo + hi✝ ≤ n;  i : ℕ;  hi : i ∈ range hi✝
  --> ⊢ w (n - 1 - i) = 0 ∨ 0 ≤ w (n - 1 - i) ∧ 0 < δ (n - 1 - i)
  rw [mem_range] at hi
  --> hi : i < hi✝
  exact (lt_or_ge (n - 1 - i) ng).imp (w0 _) fun e => ⟨hw _ (by omega), G.pos _ (by omega) e⟩

theorem green_le (G : Grid n ng δ inn) {w : ℕ → ℝ} (hw : ∀ i < n, 0 ≤ w i) (w0 : ∀ i < ng, w i = 0) {z : ℝ} (hz : 0 < z) {lo hi : ℕ} (h : lo + hi ≤ n) (a b : ℕ) :
    ∑ i ∈ range n, w i / (δ i + z) ≤ 1 / z * alt (fun p => ∑ i ∈ range lo, w i * δ i ^ p) (2 * a) (1 / z) +
      alt (fun p => ∑ i ∈ range hi, w (n - 1 - i) * (1 / δ (n - 1 - i)) ^ (p + 1)) (2 * b) z + ∑ t ∈ range (n - hi - lo), w (lo + t) / (δ (lo + t) + z) := by
  refine (high_le G hw w0 hz h b).trans (add_le_add (add_le_add ?_ le_rfl) le_rfl)
  --> ⊢ ∑ i ∈ range lo, w i / (δ i + z) ≤ 1 / z * alt (fun p => ∑ i ∈ range lo, w i * δ i ^ p) (2 * a) (1 / z)
  simp only [alt, sum_mul, mul_sum]; rw [sum_comm]
  --> ⊢ ∑ i ∈ range lo, w i / (δ i + z) ≤ ∑ y ∈ range lo, ∑ x ∈ range (2 * a + 1), 1 / z * (w y * δ y ^ x * (-(1 / z)) ^ x)
  refine sum_le_sum fun i hi => ?_
  --> h : lo + hi✝ ≤ n;  i : ℕ;  hi : i ∈ range lo
  --> ⊢ w i / (δ i + z) ≤ ∑ x ∈ range (2 * a + 1), 1 / z * (w i * δ i ^ x * (-(1 / z)) ^ x)
  rw [mem_range] at hi
  --> hi : i < lo
  exact (geom_le (hw i (by omega)) (G.nonneg (by omega)) hz a).trans_eq (sum_congr rfl fun p _ => by ring)

theorem poly_le (G : Grid n ng δ inn) {w : ℕ → ℝ} (hw : ∀ i < n, 0 ≤ w i) (w0 : ∀ i < ng, w i = 0) {g t z : ℝ} (hg : 0 ≤ g) (ht : 0 ≤ t) (hz : 0 < z)
    {lo hi : ℕ} (h : lo + hi ≤ n) (a : ℕ) : 1 / (t + z) * g + ∑ i ∈ range n, w i / (δ i + (t + z)) ≤ alt (fun p =>
      (1 / z) ^ (p + 1) * ∑ q ∈ range (2 * a + 1 - p), ((p + q).choose p : ℝ) * ((∑ i ∈ range lo, w i * δ i ^ q + if q = 0 then g else 0) * (-(1 / z)) ^ q) +
      ∑ q ∈ range (2 * a + 1 - p), ((p + q).choose p : ℝ) * (-z) ^ q * ∑ i ∈ range hi, w (n - 1 - i) * (1 / δ (n - 1 - i)) ^ (p + q + 1) +
      ∑ s ∈ range (n - hi - lo), w (lo + s) * (1 / (δ (lo + s) + z)) ^ (p + 1)) (2 * a) t := by
  refine (add_le_add le_rfl (high_le G hw w0 (by positivity) h a)).trans ?_
  --> ⊢ 1 / (t + z) * g + (∑ i ∈ range lo, w i / (δ i + (t + z)) + alt (fun p => ∑ i ∈ range hi, w (n - 1 - i) * (1 / δ (n - 1 - i)) ^ (p + 1)) (2 * a) (t + z) + ∑ t_1 ∈ range (n - hi - lo), w (lo + t_1) / (δ (lo + t_1) + (t + z))) ≤ …
  rw [← alt_add, ← alt_add, ← add_assoc, ← add_assoc]
  --> ⊢ 1 / (t + z) * g + … + … + … ≤ alt (fun p => …) (2 * a) t + alt (fun p => …) (2 * a) t + alt (fun p => …) (2 * a) t
  refine add_le_add (add_le_add ?_ (alt_shift _ _ _ _).le) ?_
  --> ⊢ 1 / (t + z) * g + ∑ i ∈ range lo, w i / (δ i + (t + z)) ≤ alt (fun p => (1 / z) ^ (p + 1) * ∑ q ∈ range (2 * a + 1 - p), ↑((p + q).choose p) * ((∑ i ∈ range lo, w i * δ i ^ q + if q = 0 then g else 0) * (-(1 / z)) ^ q)) (2 * a) t
  · induction lo with
    | zero =>
      --> h : 0 + hi ≤ n
      --> ⊢ 1 / (t + z) * g + ∑ i ∈ range 0, w i / (δ i + (t + z)) ≤ alt (fun p => (1 / z) ^ (p + 1) * ∑ q ∈ range (2 * a + 1 - p), ↑((p + q).choose p) * ((∑ i ∈ range 0, w i * δ i ^ q + if q = 0 then g else 0) * (-(1 / z)) ^ q)) (2 * a) t
      refine le_of_eq_of_le (by simp; ring) ((low_le hg le_rfl ht hz a).trans_eq ?_)
      --> ⊢ alt (fun p => (1 / z) ^ (p + 1) * ∑ q ∈ range (2 * a + 1 - p), ↑((p + q).choose p) * (g * 0 ^ q * (-(1 / z)) ^ q)) (2 * a) t = …
      simp only [zero_pow_eq, mul_ite, mul_one, mul_zero, range_zero, sum_empty, zero_add]
    | succ l ih =>
      --> l : ℕ
      --> ih : l + hi ≤ n → 1 / (t + z) * g + ∑ i ∈ range l, w i / (δ i + (t + z)) ≤ alt (fun p => (1 / z) ^ (p + 1) * ∑ q ∈ range (2 * a + 1 - p), ↑((p + q).choose p) * ((∑ i ∈ range l, w i * δ i ^ q + if q = 0 then g else 0) * (-(1 / z)) ^ q)) (2 * a) t
      --> h : l + 1 + hi ≤ n
      --> ⊢ 1 / (t + z) * g + ∑ i ∈ range (l + 1), w i / (δ i + (t + z)) ≤ alt (fun p => (1 / z) ^ (p + 1) * ∑ q ∈ range (2 * a + 1 - p), ↑((p + q).choose p) * ((∑ i ∈ range (l + 1), w i * δ i ^ q + if q = 0 then g else 0) * (-(1 / z)) ^ q)) (2 * a) t
      rw [sum_range_succ, ← add_assoc]
      --> ⊢ 1 / (t + z) * g + ∑ x ∈ range l, w x / (δ x + (t + z)) + w l / (δ l + (t + z)) ≤ …
      refine (add_le_add (ih (by omega)) (low_le (hw l (by omega)) (G.nonneg (by omega)) ht hz a)).trans_eq ?_
      --> ⊢ alt (fun p => (1 / z) ^ (p + 1) * ∑ q ∈ range (2 * a + 1 - p), ↑((p + q).choose p) * ((∑ i ∈ range l, w i * δ i ^ q + if q = 0 then g else 0) * (-(1 / z)) ^ q)) (2 * a) t + alt (fun p => (1 / z) ^ (p + 1) * ∑ q ∈ range (2 * a + 1 - p), ↑((p + q).choose p) * (w l * δ l ^ q * (-(1 / z)) ^ q)) (2 * a) t = …
      rw [alt_add]; congr 1; ext p; rw [← mul_add, ← sum_add_distrib]; congr 1
      --> p : ℕ
      --> ⊢ ∑ x ∈ range (2 * a + 1 - p), (↑((p + x).choose p) * ((∑ i ∈ range l, w i * δ i ^ x + if x = 0 then g else 0) * (-(1 / z)) ^ x) + ↑((p + x).choose p) * (w l * δ l ^ x * (-(1 / z)) ^ x)) = …
      exact sum_congr rfl fun q _ => by rw [sum_range_succ]; /-> q : ℕ;  x✝ : q ∈ range (2 * a + 1 - p)  ⊢ ↑((p + q).choose p) * ((∑ i ∈ range l, w i * δ i ^ q + if q = 0 then g else 0) * (-(1 / z)) ^ q) + ↑((p + q).choose p) * (w l * δ l ^ q * (-(1 / z)) ^ q) = ↑((p + q).choose p) * ((∑ x ∈ range l, w x * δ x ^ q + w l * δ l ^ q + if q = 0 then g else 0) * (-(1 / z)) ^ q) -/ ring
  --> ⊢ ∑ t_1 ∈ range (n - hi - lo), w (lo + t_1) / (δ (lo + t_1) + (t + z)) ≤ alt (fun p => ∑ s ∈ range (n - hi - lo), w (lo + s) * (1 / (δ (lo + s) + z)) ^ (p + 1)) (2 * a) t
  · simp only [add_left_comm _ t]
    --> ⊢ ∑ x ∈ range (n - hi - lo), w (lo + x) / (t + (δ (lo + x) + z)) ≤ …
    refine taylor_le _ ht a fun s hs => ?_
    --> s : ℕ;  hs : s ∈ range (n - hi - lo)  ⊢ w (lo + s) = 0 ∨ 0 ≤ w (lo + s) ∧ 0 < δ (lo + s) + z
    rw [mem_range] at hs
    --> hs : s < n - hi - lo
    exact .inr ⟨hw _ (by omega), add_pos_of_nonneg_of_pos (G.nonneg (by omega)) hz⟩
end

end Cap
end

/-! # The energies of the trial potential and flux, as triple sums -/
noncomputable section
namespace Cap
open Finset
open scoped ContDiff

lemma if_mem {n i : ℕ} (h : i ∈ range n) (a b : ℝ) : (if i < n then a else b) = a := if_pos (mem_range.1 h)

def S2 (n : ℕ) (F : ℕ → ℕ → ℝ) : ℝ := ∑ i ∈ range n, ∑ j ∈ range n, F i j
def S3 (n : ℕ) (F : ℕ → ℕ → ℕ → ℝ) : ℝ := ∑ i ∈ range n, ∑ j ∈ range n, ∑ k ∈ range n, F i j k

lemma S2_swap (n F) : S2 n F = S2 n fun i j => F j i := sum_comm
lemma S3_12 (n F) : S3 n F = S3 n fun i j k => F j i k := sum_comm
lemma S3_23 (n F) : S3 n F = S3 n fun i j k => F i k j := sum_congr rfl fun _ _ => sum_comm
lemma S3_13 (n F) : S3 n F = S3 n fun i j k => F k j i := by rw [S3_12, S3_23, S3_12]
lemma S3_add (n F G) : S3 n F + S3 n G = S3 n fun i j k => F i j k + G i j k := by simp only [S3, sum_add_distrib]
lemma S3_mul (n a F) : a * S3 n F = S3 n fun i j k => a * F i j k := by simp only [S3, mul_sum]
lemma S2_mul (n a F) : a * S2 n F = S2 n fun i j => a * F i j := by simp only [S2, mul_sum]
lemma S2_congr {n F G} (h : ∀ i < n, ∀ j < n, F i j = G i j) : S2 n F = S2 n G :=
  sum_congr rfl fun i hi => sum_congr rfl fun j hj => h i (mem_range.1 hi) j (mem_range.1 hj)
lemma S3_congr {n F G} (h : ∀ i < n, ∀ j < n, ∀ k < n, F i j k = G i j k) : S3 n F = S3 n G :=
  sum_congr rfl fun i hi => S2_congr (h i (mem_range.1 hi))

lemma ker12 (ng δ inn i j k) : ker ng δ inn j i k = ker ng δ inn i j k := if_congr (by omega) rfl (by ring)
lemma ker23 (ng δ inn i j k) : ker ng δ inn i k j = ker ng δ inn i j k := if_congr (by omega) rfl (by ring)
lemma ker13 (ng δ inn i j k) : ker ng δ inn k j i = ker ng δ inn i j k := if_congr (by omega) rfl (by ring)

def tri (n : ℕ) (F G : ℕ → ℕ → ℝ) : ℝ := ∑ k ∈ range n, (∑ j ∈ range k, (F j k + G k j) + F k k)

lemma tri_add (n F G) : tri n F G + tri n G F = S2 n F + S2 n G := by
  induction n with
  --> ⊢ tri 0 F G + tri 0 G F = S2 0 F + S2 0 G
  | zero => simp [tri, S2]
  --> ih : tri n F G + tri n G F = S2 n F + S2 n G
  --> ⊢ tri (n + 1) F G + tri (n + 1) G F = S2 (n + 1) F + S2 (n + 1) G
  | succ n ih => simp only [tri, S2, sum_range_succ, sum_add_distrib] at ih ⊢; /-> ih : ∑ x ∈ range n, ∑ x_1 ∈ range x, F x_1 x + ∑ x ∈ range n, ∑ x_1 ∈ range x, G x x_1 + ∑ x ∈ range n, F x x + (∑ x ∈ range n, ∑ x_1 ∈ range x, G x_1 x + ∑ x ∈ range n, ∑ x_1 ∈ range x, F x x_1 + ∑ x ∈ range n, G x x) = ∑ i ∈ range n, ∑ j ∈ range n, F i j + ∑ i ∈ range n, ∑ j ∈ range n, G i j  ⊢ (long) -/ linarith

/-- A network with trial values. The first arguments of `W`, `C`, `M`, `L` and `X` are types of axes. -/
structure Net where
  (n ng az : ℕ)
  (δ M : ℕ → ℝ)
  inn : ℕ → ℕ
  (W C L : ℕ → ℕ → ℝ)
  X : ℕ → ℕ → ℕ → ℕ → ℝ

namespace Net
variable (P : Net)

def κ := ker P.ng P.δ P.inn
def a (ν r c j k : ℕ) : ℝ := P.C c k * P.W r j * P.X r c j k ^ 2 * (P.M ν + ∑ i ∈ range P.n, P.W ν i * P.κ i j k)
def b (ν r c i j k : ℕ) : ℝ := P.W ν i * P.X ν c i k * (P.W r j * P.X r c j k) * P.κ i j k
def A (ν r c : ℕ) : ℝ := S2 P.n (P.a ν r c)
def B (ν r c : ℕ) : ℝ := S3 P.n fun i j k => P.C c k * P.b ν r c i j k
def A2 (r c : ℕ) : ℝ := S2 P.n fun j k => P.C c k * P.W r j * P.X r c j k ^ 2
def A3 (ν r c : ℕ) : ℝ := S3 P.n fun i j k => P.C c k * P.W r j * P.X r c j k ^ 2 * (P.W ν i * P.κ i j k)
def total (l s : ℝ) : ℝ := 2 * l * (P.A P.az 0 0 + P.A 0 P.az 0 + P.A 0 0 P.az) + 2 * s * (P.B P.az 0 0 + P.B 0 P.az 0 + P.B 0 0 P.az)

lemma A_eq (ν r c) : P.A ν r c = P.M ν * P.A2 r c + P.A3 ν r c := by
  rw [A3, S3_12, S3_23]; /-> ⊢ P.A ν r c = P.M ν * P.A2 r c + S3 P.n fun i j k => P.C c j * P.W r i * P.X r c i j ^ 2 * (P.W ν k * P.κ k i j) -/ simp only [A, a, A2, S2, S3, mul_add, sum_add_distrib, mul_sum, mul_comm (P.M ν), sum_mul]

theorem total_le {l s : ℝ} {H : ℕ → (ℕ → ℕ → ℝ) → ℝ} {sh : ℕ → ℕ → ℕ → ℝ}
    (hH : ∀ k < P.n, ∀ F G : ℕ → ℕ → ℝ, (∀ i j, G i j = F j i) → H k F + H k G = ∑ j ∈ range P.n, ∑ i ∈ range P.n, F i j)
    (h : ∀ ν r c, ν + r + c = P.az → ∀ k < P.n, l * (∑ j ∈ range k, (P.a ν r c j k + P.a ν c r k j) + P.a ν r c k k) +
      2 * s * (P.C c k * H k fun i j => P.b ν r c i j k) ≤ sh r c k) :
    P.total l s ≤ 2 * ∑ k ∈ range P.n, (sh 0 0 k + sh P.az 0 k + sh 0 P.az k) := by
  let U := fun ν r c => ∑ k ∈ range P.n, P.C c k * H k fun i j => P.b ν r c i j k
  have h1 : ∀ ν r c, ν + r + c = P.az → l * tri P.n (P.a ν r c) (P.a ν c r) + 2 * s * U ν r c ≤ ∑ k ∈ range P.n, sh r c k := fun ν r c e => by
    --> ν r c : ℕ;  e : ν + r + c = P.az
    --> ⊢ l * tri P.n (P.a ν r c) (P.a ν c r) + 2 * s * U ν r c ≤ ∑ k ∈ range P.n, sh r c k
    rw [tri, mul_sum, mul_sum, ← sum_add_distrib]; /-> ⊢ ∑ x ∈ range P.n, (l * (∑ j ∈ range x, (P.a ν r c j x + P.a ν c r x j) + P.a ν r c x x) + 2 * s * (P.C c x * H x fun i j => P.b ν r c i j x)) ≤ ∑ k ∈ range P.n, sh r c k -/ exact sum_le_sum fun k hk => h ν r c e k (mem_range.1 hk)
  have h2 : ∀ ν r c, P.B ν r c = U ν r c + U r ν c := fun ν r c => by
    --> ν r c : ℕ  ⊢ P.B ν r c = U ν r c + U r ν c
    rw [B, S3_13, ← sum_add_distrib]; refine sum_congr rfl fun k hk => ?_
    --> k : ℕ;  hk : k ∈ range P.n
    --> ⊢ ∑ j ∈ range P.n, ∑ k_1 ∈ range P.n, (fun i j k => P.C c i * P.b ν r c k j i) k j k_1 = (P.C c k * H k fun i j => P.b ν r c i j k) + P.C c k * H k fun i j => P.b r ν c i j k
    rw [← mul_add, hH k (mem_range.1 hk) _ _ fun i j => by simp only [b, κ]; rw [ker12]; ring]; /-> ⊢ … = P.C c k * ∑ j ∈ range P.n, ∑ i ∈ range P.n, P.b ν r c i j k -/ simp only [mul_sum]
  simp only [total, sum_add_distrib, h2, A]
  --> ⊢ 2 * l * (S2 P.n (P.a P.az 0 0) + S2 P.n (P.a 0 P.az 0) + S2 P.n (P.a 0 0 P.az)) + 2 * s * (U P.az 0 0 + U 0 P.az 0 + (U 0 P.az 0 + U P.az 0 0) + (U 0 0 P.az + U 0 0 P.az)) ≤ 2 * (∑ x ∈ range P.n, sh 0 0 x + ∑ x ∈ range P.n, sh P.az 0 x + ∑ x ∈ range P.n, sh 0 P.az x)
  linear_combination 2 * h1 P.az 0 0 rfl + 2 * h1 0 P.az 0 (by simp) + 2 * h1 0 0 P.az (by simp) -
    l * tri_add P.n (P.a P.az 0 0) (P.a P.az 0 0) - 2 * l * tri_add P.n (P.a 0 P.az 0) (P.a 0 0 P.az)

lemma mw_lt {n δ W w j} (h : j < n) : mw n δ W w j = W j / δ j := if_pos h
lemma mw_self {n δ W w} : mw n δ W w n = w := if_neg (lt_irrefl n)

lemma star3 {x y z A B C : ℝ} (u v w : ℝ) (hx : 0 ≤ x) (hy : 0 ≤ y) (hz : 0 ≤ z)
    (zx : x = 0 → B = 0 ∧ C = 0) (zy : y = 0 → A = 0 ∧ C = 0) (zz : z = 0 → A = 0 ∧ B = 0) :
    u * (v / y) * (w / z) * ((x * A + y * B + z * C) / (x + y + z) - A) ^ 2 + u / x * v * (w / z) * ((x * A + y * B + z * C) / (x + y + z) - B) ^ 2 +
      u / x * (v / y) * w * ((x * A + y * B + z * C) / (x + y + z) - C) ^ 2 =
    (u * v * (w / z) * (A - B) ^ 2 + u * w * (v / y) * (A - C) ^ 2 + w * v * (u / x) * (C - B) ^ 2) * (1 / (x + y + z)) := by
  rcases hx.eq_or_lt' with rfl | hx <;> rcases hy.eq_or_lt' with rfl | hy <;> rcases hz.eq_or_lt' with rfl | hz
  --> hx : 0 ≤ 0;  zx : 0 = 0 → B = 0 ∧ C = 0;  hy : 0 ≤ 0;  zy : 0 = 0 → A = 0 ∧ C = 0;  hz : 0 ≤ 0
  --> zz : 0 = 0 → A = 0 ∧ B = 0
  --> ⊢ u * (v / 0) * (w / 0) * ((0 * A + 0 * B + 0 * C) / (0 + 0 + 0) - A) ^ 2 + u / 0 * v * (w / 0) * ((0 * A + 0 * B + 0 * C) / (0 + 0 + 0) - B) ^ 2 + u / 0 * (v / 0) * w * ((0 * A + 0 * B + 0 * C) / (0 + 0 + 0) - C) ^ 2 = (u * v * (w / 0) * (A - B) ^ 2 + u * w * (v / 0) * (A - C) ^ 2 + w * v * (u / 0) * (C - B) ^ 2) * (1 / (0 + 0 + 0))
  all_goals try simp only [zx rfl]
  --> ⊢ u * (v / 0) * (w / 0) * ((0 * A + 0 * 0 + 0 * 0) / (0 + 0 + 0) - A) ^ 2 + u / 0 * v * (w / 0) * ((0 * A + 0 * 0 + 0 * 0) / (0 + 0 + 0) - 0) ^ 2 + u / 0 * (v / 0) * w * ((0 * A + 0 * 0 + 0 * 0) / (0 + 0 + 0) - 0) ^ 2 = (u * v * (w / 0) * (A - 0) ^ 2 + u * w * (v / 0) * (A - 0) ^ 2 + w * v * (u / 0) * (0 - 0) ^ 2) * (1 / (0 + 0 + 0))
  all_goals try simp only [zy rfl]
  all_goals try simp only [zz rfl]
  --> ⊢ u * (v / 0) * (w / 0) * ((0 * 0 + 0 * 0 + 0 * 0) / (0 + 0 + 0) - 0) ^ 2 + u / 0 * v * (w / 0) * ((0 * 0 + 0 * 0 + 0 * 0) / (0 + 0 + 0) - 0) ^ 2 + u / 0 * (v / 0) * w * ((0 * 0 + 0 * 0 + 0 * 0) / (0 + 0 + 0) - 0) ^ 2 = (u * v * (w / 0) * (0 - 0) ^ 2 + u * w * (v / 0) * (0 - 0) ^ 2 + w * v * (u / 0) * (0 - 0) ^ 2) * (1 / (0 + 0 + 0))
  all_goals try simp only [div_zero, mul_zero, zero_mul, add_zero, zero_add]
  --> zz : z = 0 → A = 0 ∧ B = 0;  hz : 0 < z  ⊢ 0 = u * v * (w / z) * (0 - 0) ^ 2 * (1 / z)
  all_goals field_simp; ring

theorem upper (G : Grid P.n P.ng P.δ P.inn) (hC : ∀ c k, P.C c k = P.W c k / P.δ k)
    (sym : ∀ r c j k, r + c ≤ P.az → P.X r c j k + P.L c k = P.X c r k j + P.L r j)
    (L0 : ∀ c, ∀ k < P.ng, P.L c k = 0) (X0 : ∀ r c j, ∀ k < P.ng, P.X r c j k = 0)
    (L1 : ∀ c, ∀ k < P.n, P.inn k = 1 → P.L c k = 1) (X1 : ∀ r c, ∀ j < P.n, ∀ k < P.n, P.inn j = 1 → P.inn k = 1 → P.X r c j k = 0)
    {R R' h h' N e N' e'} (Ax : Axis P.n P.δ (P.W 0) (P.M 0) R N e) (Az : Axis P.n P.δ (P.W P.az) (P.M P.az) R' N' e')
    (eA : IsEven P.n (P.inn · = 1) h N) (eZ : IsEven P.n (P.inn · = 1) h' N') :
    ∃ φ : Space → ℝ, ContDiff ℝ ∞ φ ∧ HasCompactSupport φ ∧ (∀ x ∈ box h h h', φ x = 1) ∧ ∫ x, gradSq φ x ≤ 8 * (P.total 1 (-1) +
      (2 * P.M 0 * P.M P.az * ∑ j ∈ range P.n, P.W 0 j * (P.L 0 j - 1) ^ 2 + P.M 0 * P.M 0 * ∑ j ∈ range P.n, P.W P.az j * (P.L P.az j - 1) ^ 2)) := by
  obtain ⟨U, hU⟩ : ∃ U : ℕ → ℕ → ℕ → ℕ → ℝ, ∀ r c j k, U r c j k = P.X r c j k + P.L c k := ⟨_, fun _ _ _ _ => rfl⟩
  have gr : ∀ j < P.n, P.δ j = 0 → j < P.ng := fun j hj e => not_le.1 fun a => (G.pos j hj a).ne' e
  have s0 : ∀ j k, U 0 0 j k = U 0 0 k j := fun j k => by rw [hU, hU, sym _ _ _ _ (by simp)]
  have s1 : ∀ j k, U 0 P.az j k = U P.az 0 k j := fun j k => by rw [hU, hU, sym _ _ _ _ (by simp)]
  have U0 : ∀ r c j, ∀ k < P.ng, U r c j k = 0 := fun r c j k hk => by simp [hU, L0 c k hk, X0 r c j k hk]
  have U1 : ∀ k, ∀ j < P.ng, U 0 0 j k = 0 := fun k j hj => by rw [s0, U0 _ _ _ _ hj]
  have U2 : ∀ k, ∀ j < P.ng, U 0 P.az j k = 0 := fun k j hj => by rw [s1, U0 _ _ _ _ hj]
  have U3 : ∀ r c j k, j < P.n → k < P.n → P.inn j = 1 → P.inn k = 1 → U r c j k = 1 := fun r c j k hj hk a b => by simp [hU, X1 r c j hj k hk a b, L1 c k hk b]
  let V : ℕ → ℕ → ℕ → ℝ := fun i j k => (P.δ i * U 0 P.az j k + P.δ j * U 0 P.az i k + P.δ k * U 0 0 i j) / (P.δ i + P.δ j + P.δ k)
  obtain ⟨φ, s, c, one, le⟩ := dirichlet Ax Az eA eZ (fun i j k =>
      if i < P.n then (if j < P.n then (if k < P.n then V i j k else U 0 0 i j) else if k < P.n then U 0 P.az i k else P.L 0 i)
      else if j < P.n then (if k < P.n then U 0 P.az j k else P.L 0 j) else if k < P.n then P.L P.az k else 1)
    (fun _ _ i hi z => by simp [hi, V, z, U0, U1, U2, L0, gr i hi z]) (fun _ _ i hi z => by simp [hi, V, z, U0, U1, U2, L0, gr i hi z])
    (fun _ _ i hi z => by simp [hi, V, z, U0, U1, U2, L0, gr i hi z]) (fun i j k a b c => by
      --> i j k : ℕ;  a : i < P.n → P.inn i = 1;  b : j < P.n → P.inn j = 1;  c : k < P.n → P.inn k = 1
      --> ⊢ (if i < P.n then if j < P.n then if k < P.n then V i j k else U 0 0 i j else if k < P.n then U 0 P.az i k else P.L 0 i else if j < P.n then if k < P.n then U 0 P.az j k else P.L 0 j else if k < P.n then P.L P.az k else 1) = 1
      by_cases hi : i < P.n <;> by_cases hj : j < P.n <;> by_cases hk : k < P.n <;> simp [hi, hj, hk, a, b, c, U3, L1, V]
      --> hi : i < P.n;  hj : j < P.n;  hk : k < P.n  ⊢ ¬P.δ i + P.δ j + P.δ k = 0
      have := G.pos i hi (not_lt.1 fun z => by simpa [L0 0 i z] using L1 0 i hi (a hi))
      --> this : 0 < P.δ i
      linarith [G.nonneg hj, G.nonneg hk])
  --> φ : Space → ℝ;  s : ContDiff ℝ ∞ φ;  c : HasCompactSupport φ;  one : ∀ x ∈ box h h h', φ x = 1
  refine ⟨φ, s, c, one, le.trans_eq (congrArg _ ?_)⟩
  have pair : ∀ ν r c, P.A3 ν r c + P.A3 r ν c + -2 * P.B ν r c = S3 P.n fun i j k => P.W ν i * P.W r j * P.C c k * (U r c j k - U ν c i k) ^ 2 * P.κ i j k := fun ν r c => by
    --> ν r c : ℕ
    --> ⊢ P.A3 ν r c + P.A3 r ν c + -2 * P.B ν r c = S3 P.n fun i j k => P.W ν i * P.W r j * P.C c k * (U r c j k - U ν c i k) ^ 2 * P.κ i j k
    rw [A3, A3, S3_12 _ fun i j k => P.C c k * P.W ν j * _ * _, B, S3_mul, S3_add, S3_add]
    --> ⊢ (S3 P.n fun i j k => P.C c k * P.W r j * P.X r c j k ^ 2 * (P.W ν i * P.κ i j k) + P.C c k * P.W ν i * P.X ν c i k ^ 2 * (P.W r j * P.κ j i k) + -2 * (P.C c k * P.b ν r c i j k)) = …
    exact S3_congr fun i _ j _ k _ => by simp only [b, κ, hU]; rw [ker12 _ _ _ i j k]; ring
  have bulk : S3 P.n (fun i j k => P.W 0 i * P.C 0 j * P.C P.az k * (V i j k - U 0 P.az j k) ^ 2) + S3 P.n (fun i j k => P.C 0 i * P.W 0 j * P.C P.az k * (V i j k - U 0 P.az i k) ^ 2) +
      S3 P.n (fun i j k => P.C 0 i * P.C 0 j * P.W P.az k * (V i j k - U 0 0 i j) ^ 2) =
      (P.A3 0 0 P.az + P.A3 0 0 P.az + -2 * P.B 0 0 P.az) + (P.A3 0 P.az 0 + P.A3 P.az 0 0 + -2 * P.B 0 P.az 0) + (P.A3 P.az 0 0 + P.A3 0 P.az 0 + -2 * P.B P.az 0 0) := by
    rw [pair, (pair 0 P.az 0).trans (S3_23 _ _), (pair P.az 0 0).trans (S3_13 _ _)]; simp only [S3_add]
    --> ⊢ (S3 P.n fun i j k => … + … + …) = S3 P.n fun i j k => P.W 0 i * P.W 0 j * P.C P.az k * (U 0 P.az j k - U 0 P.az i k) ^ 2 * P.κ i j k + P.W 0 i * P.W P.az k * P.C 0 j * (U P.az 0 k j - U 0 0 i j) ^ 2 * P.κ i k j + P.W P.az k * P.W 0 j * P.C 0 i * (U 0 0 j i - U P.az 0 k i) ^ 2 * P.κ k j i
    refine S3_congr fun i hi j hj k hk => ?_
    --> i : ℕ;  hi : i < P.n;  j : ℕ;  hj : j < P.n;  k : ℕ;  hk : k < P.n  ⊢ (long)
    simp only [κ, hC, V]
    rw [ker23 _ _ _ i j k, ker13 _ _ _ i j k, ← s1, ← s1, s0 j i, ← add_mul, ← add_mul, star3 _ _ _ (G.nonneg hi) (G.nonneg hj) (G.nonneg hk)
      (fun z => by simp [U1, U2, gr _ hi z]) (fun z => by simp [U0, U2, gr _ hj z]) (fun z => by simp [U0, gr _ hk z]), ker]
    split_ifs with p
    --> p : P.inn i = 1 ∧ P.inn j = 1 ∧ P.inn k = 1 ∨ i < P.ng ∧ j < P.ng ∨ i < P.ng ∧ k < P.ng ∨ j < P.ng ∧ k < P.ng
    --> ⊢ (long)
    · rcases p with ⟨a, b, c⟩ | ⟨a, b⟩ | ⟨a, b⟩ | ⟨a, b⟩
      --> a : P.inn i = 1;  b : P.inn j = 1;  c : P.inn k = 1  ⊢ (long)
      · simp [U3, a, b, c, hi, hj, hk]
      --> a : i < P.ng;  b : j < P.ng  ⊢ (long)
      all_goals simp [U0, U1, U2, a, b]
    --> p : ¬(P.inn i = 1 ∧ P.inn j = 1 ∧ P.inn k = 1 ∨ i < P.ng ∧ j < P.ng ∨ i < P.ng ∧ k < P.ng ∨ j < P.ng ∧ k < P.ng)
    --> ⊢ (long)
    · rfl
  have p1 : ∀ m r c, m * P.A2 r c = S2 P.n fun j k => P.W r j * P.C c k * m * (U r c j k - P.L c k) ^ 2 := fun m r c => by
    --> m : ℝ;  r c : ℕ  ⊢ m * P.A2 r c = S2 P.n fun j k => P.W r j * P.C c k * m * (U r c j k - P.L c k) ^ 2
    rw [A2, S2_mul]; /-> ⊢ (S2 P.n fun i j => m * (P.C c j * P.W r i * P.X r c i j ^ 2)) = … -/ exact S2_congr fun _ _ _ _ => by rw [hU]; /-> x✝² : x✝³ < P.n;  x✝ : x✝¹ < P.n  ⊢ m * (P.C c x✝¹ * P.W r x✝³ * P.X r c x✝³ x✝¹ ^ 2) = P.W r x✝³ * P.C c x✝¹ * m * (P.X r c x✝³ x✝¹ + P.L c x✝¹ - P.L c x✝¹) ^ 2 -/ ring
  have p2 : ∀ m c, (∀ j k, U 0 c j k = U c 0 k j) → m * P.A2 c 0 = S2 P.n fun j k => P.C 0 j * P.W c k * m * (U 0 c j k - P.L 0 j) ^ 2 := fun m c s => by
    --> m : ℝ;  c : ℕ;  s : ∀ (j k : ℕ), U 0 c j k = U c 0 k j
    --> ⊢ m * P.A2 c 0 = S2 P.n fun j k => P.C 0 j * P.W c k * m * (U 0 c j k - P.L 0 j) ^ 2
    rw [p1, S2_swap]; /-> ⊢ (S2 P.n fun i j => P.W c j * P.C 0 i * m * (U c 0 j i - P.L 0 i) ^ 2) = … -/ exact S2_congr fun j _ k _ => by rw [s j k]; /-> j : ℕ;  x✝¹ : j < P.n;  k : ℕ;  x✝ : k < P.n  ⊢ P.W c k * P.C 0 j * m * (U c 0 k j - P.L 0 j) ^ 2 = P.C 0 j * P.W c k * m * (U c 0 k j - P.L 0 j) ^ 2 -/ ring
  have q1 := p1 (P.M P.az) 0 0
  --> q1 : P.M P.az * P.A2 0 0 = S2 P.n fun j k => P.W 0 j * P.C 0 k * P.M P.az * (U 0 0 j k - P.L 0 k) ^ 2
  --> ⊢ (long)
  have q2 := p2 (P.M P.az) 0 s0
  --> q2 : P.M P.az * P.A2 0 0 = S2 P.n fun j k => P.C 0 j * P.W 0 k * P.M P.az * (U 0 0 j k - P.L 0 j) ^ 2
  --> ⊢ (long)
  have q3 : _ = S2 P.n fun j k => P.W 0 j * P.M 0 * P.C P.az k * (U 0 P.az j k - P.L P.az k) ^ 2 := (p1 (P.M 0) 0 P.az).trans (S2_congr fun _ _ _ _ => by ring)
  --> q3 : P.M 0 * P.A2 0 P.az = S2 P.n fun j k => P.W 0 j * P.M 0 * P.C P.az k * (U 0 P.az j k - P.L P.az k) ^ 2
  --> ⊢ (long)
  have q4 : _ = S2 P.n fun j k => P.M 0 * P.W 0 j * P.C P.az k * (U 0 P.az j k - P.L P.az k) ^ 2 := q3.trans (S2_congr fun _ _ _ _ => by ring)
  --> q4 : P.M 0 * P.A2 0 P.az = S2 P.n fun j k => P.M 0 * P.W 0 j * P.C P.az k * (U 0 P.az j k - P.L P.az k) ^ 2
  --> ⊢ (long)
  have q5 : _ = S2 P.n fun j k => P.C 0 j * P.M 0 * P.W P.az k * (U 0 P.az j k - P.L 0 j) ^ 2 := (p2 (P.M 0) P.az s1).trans (S2_congr fun _ _ _ _ => by ring)
  --> q5 : P.M 0 * P.A2 P.az 0 = S2 P.n fun j k => P.C 0 j * P.M 0 * P.W P.az k * (U 0 P.az j k - P.L 0 j) ^ 2
  --> ⊢ (long)
  have q6 : _ = S2 P.n fun j k => P.M 0 * P.C 0 j * P.W P.az k * (U 0 P.az j k - P.L 0 j) ^ 2 := q5.trans (S2_congr fun _ _ _ _ => by ring)
  --> q6 : P.M 0 * P.A2 P.az 0 = S2 P.n fun j k => P.M 0 * P.C 0 j * P.W P.az k * (U 0 P.az j k - P.L 0 j) ^ 2
  --> ⊢ (long)
  have r1 : ∀ (a b : ℝ) c, ∑ j ∈ range P.n, P.W c j * a * b * (P.L c j - 1) ^ 2 = a * b * ∑ j ∈ range P.n, P.W c j * (P.L c j - 1) ^ 2 := fun a b c => by
    --> a b : ℝ;  c : ℕ
    --> ⊢ ∑ j ∈ range P.n, P.W c j * a * b * (P.L c j - 1) ^ 2 = a * b * ∑ j ∈ range P.n, P.W c j * (P.L c j - 1) ^ 2
    rw [mul_sum]; /-> ⊢ ∑ j ∈ range P.n, P.W c j * a * b * (P.L c j - 1) ^ 2 = ∑ i ∈ range P.n, a * b * (P.W c i * (P.L c i - 1) ^ 2) -/ exact sum_congr rfl fun _ _ => by ring
  have r2 : ∀ (a b : ℝ) c, ∑ j ∈ range P.n, a * P.W c j * b * (P.L c j - 1) ^ 2 = a * b * ∑ j ∈ range P.n, P.W c j * (P.L c j - 1) ^ 2 := fun a b c => by
    --> a b : ℝ;  c : ℕ
    --> ⊢ ∑ j ∈ range P.n, a * P.W c j * b * (P.L c j - 1) ^ 2 = a * b * ∑ j ∈ range P.n, P.W c j * (P.L c j - 1) ^ 2
    rw [mul_sum]; /-> ⊢ ∑ j ∈ range P.n, a * P.W c j * b * (P.L c j - 1) ^ 2 = ∑ i ∈ range P.n, a * b * (P.W c i * (P.L c i - 1) ^ 2) -/ exact sum_congr rfl fun _ _ => by ring
  have r3 : ∀ (a b : ℝ) c, ∑ j ∈ range P.n, a * b * P.W c j * (P.L c j - 1) ^ 2 = a * b * ∑ j ∈ range P.n, P.W c j * (P.L c j - 1) ^ 2 := fun a b c => by
    --> a b : ℝ;  c : ℕ
    --> ⊢ ∑ j ∈ range P.n, a * b * P.W c j * (P.L c j - 1) ^ 2 = a * b * ∑ j ∈ range P.n, P.W c j * (P.L c j - 1) ^ 2
    rw [mul_sum]; /-> ⊢ ∑ j ∈ range P.n, a * b * P.W c j * (P.L c j - 1) ^ 2 = ∑ i ∈ range P.n, a * b * (P.W c i * (P.L c i - 1) ^ 2) -/ exact sum_congr rfl fun _ _ => by ring
  simp only [Q, sum_range_succ, sum_add_distrib, mw_self, lt_irrefl, if_false]
  simp +contextual only [mw, if_mem]
  simp only [total, A_eq]
  simp only [S2, S3, hC] at bulk q1 q2 q3 q4 q5 q6
  --> q1 : P.M P.az * P.A2 0 0 = ∑ x ∈ range P.n, ∑ x_1 ∈ range P.n, P.W 0 x * (P.W 0 x_1 / P.δ x_1) * P.M P.az * (U 0 0 x x_1 - P.L 0 x_1) ^ 2
  --> q2 : P.M P.az * P.A2 0 0 = ∑ x ∈ range P.n, ∑ x_1 ∈ range P.n, P.W 0 x / P.δ x * P.W 0 x_1 * P.M P.az * (U 0 0 x x_1 - P.L 0 x) ^ 2
  --> q3 : P.M 0 * P.A2 0 P.az = ∑ x ∈ range P.n, ∑ x_1 ∈ range P.n, P.W 0 x * P.M 0 * (P.W P.az x_1 / P.δ x_1) * (U 0 P.az x x_1 - P.L P.az x_1) ^ 2
  --> q4 : P.M 0 * P.A2 0 P.az = ∑ x ∈ range P.n, ∑ x_1 ∈ range P.n, P.M 0 * P.W 0 x * (P.W P.az x_1 / P.δ x_1) * (U 0 P.az x x_1 - P.L P.az x_1) ^ 2
  --> q5 : P.M 0 * P.A2 P.az 0 = ∑ x ∈ range P.n, ∑ x_1 ∈ range P.n, P.W 0 x / P.δ x * P.M 0 * P.W P.az x_1 * (U 0 P.az x x_1 - P.L 0 x) ^ 2
  --> q6 : P.M 0 * P.A2 P.az 0 = ∑ x ∈ range P.n, ∑ x_1 ∈ range P.n, P.M 0 * (P.W 0 x / P.δ x) * P.W P.az x_1 * (U 0 P.az x x_1 - P.L 0 x) ^ 2
  --> ⊢ (long)
  linear_combination bulk - q1 - q2 - q3 - q4 - q5 - q6 + r1 (P.M 0) (P.M P.az) 0 + r2 (P.M 0) (P.M P.az) 0 + r3 (P.M 0) (P.M 0) P.az

def src (i j k : ℕ) : ℝ := P.X 0 P.az j k + P.X 0 P.az i k + P.X 0 0 i j
def chg (i j k : ℕ) : ℝ := P.W 0 i * P.W 0 j * P.W P.az k * P.src i j k ^ 2
def sgl (i j k : ℕ) : ℝ := if P.inn i = 1 ∧ P.inn j = 1 ∧ P.inn k = 1 then 0 else P.chg i j k / (P.δ i + P.δ j + P.δ k)
def extra : ℝ := ∑ a ∈ range P.n, if a < P.ng then 0 else ∑ i ∈ range P.ng, ∑ j ∈ range P.ng, (P.sgl a i j + P.sgl i a j + P.sgl i j a)

lemma sgl_eq (G : Grid P.n P.ng P.δ P.inn) : S3 P.n P.sgl = S3 P.n (fun i j k => P.chg i j k * P.κ i j k) + P.extra := by
  have cut : ∀ F : ℕ → ℝ, ∑ i ∈ range P.ng, F i = ∑ i ∈ range P.n, if i < P.ng then F i else 0 := fun F => by
    --> F : ℕ → ℝ  ⊢ ∑ i ∈ range P.ng, F i = ∑ i ∈ range P.n, if i < P.ng then F i else 0
    rw [← sum_filter]; congr 1; ext i; have := G.le; simp; /-> i : ℕ;  this : P.ng ≤ P.n  ⊢ i < P.ng → i < P.n -/ omega
  have e : ∀ F : ℕ → ℕ → ℕ → ℝ, (∑ a ∈ range P.n, if a < P.ng then 0 else ∑ i ∈ range P.ng, ∑ j ∈ range P.ng, F a i j) =
      S3 P.n fun a i j => (if ¬a < P.ng ∧ i < P.ng ∧ j < P.ng then 1 else 0) * F a i j := fun F => sum_congr rfl fun a _ => by
    --> F : ℕ → ℕ → ℕ → ℝ;  a : ℕ;  x✝ : a ∈ range P.n
    --> ⊢ (if a < P.ng then 0 else ∑ i ∈ range P.ng, ∑ j ∈ range P.ng, F a i j) = ∑ j ∈ range P.n, ∑ k ∈ range P.n, (fun a i j => (if ¬a < P.ng ∧ i < P.ng ∧ j < P.ng then 1 else 0) * F a i j) a j k
    by_cases p : a < P.ng
    --> p : a < P.ng
    · simp only [p]; /-> ⊢ (if True then 0 else …) = ∑ x ∈ range P.n, ∑ x_1 ∈ range P.n, (if ¬True ∧ x < P.ng ∧ x_1 < P.ng then 1 else 0) * F a x x_1 -/ simp
    --> p : ¬a < P.ng
    simp only [cut, p, if_false]; refine sum_congr rfl fun i _ => ?_
    --> i : ℕ;  x✝ : i ∈ range P.n
    --> ⊢ (if i < P.ng then ∑ i_1 ∈ range P.n, if i_1 < P.ng then F a i i_1 else 0 else 0) = ∑ x ∈ range P.n, (if ¬False ∧ i < P.ng ∧ x < P.ng then 1 else 0) * F a i x
    by_cases q : i < P.ng <;> simp [q]
  rw [extra, e]; simp only [mul_add, ← S3_add]
  --> ⊢ S3 P.n P.sgl = … + (((S3 P.n fun i j k => (if ¬i < P.ng ∧ j < P.ng ∧ k < P.ng then 1 else 0) * P.sgl i j k) + S3 P.n fun i j k => (if ¬i < P.ng ∧ j < P.ng ∧ k < P.ng then 1 else 0) * P.sgl j i k) + S3 P.n fun i j k => (if ¬i < P.ng ∧ j < P.ng ∧ k < P.ng then 1 else 0) * P.sgl j k i)
  rw [S3_12 _ fun a i j => _ * P.sgl i a j, (S3_12 _ fun a i j => _ * P.sgl i j a).trans (S3_23 _ _)]; simp only [S3_add]
  --> ⊢ S3 P.n P.sgl = S3 P.n fun i j k => P.chg i j k * P.κ i j k + (… + (if ¬j < P.ng ∧ i < P.ng ∧ k < P.ng then 1 else 0) * P.sgl i j k + (if ¬k < P.ng ∧ i < P.ng ∧ j < P.ng then 1 else 0) * P.sgl i j k)
  refine S3_congr fun i _ j _ k _ => ?_
  --> i : ℕ;  x✝² : i < P.n;  j : ℕ;  x✝¹ : j < P.n;  k : ℕ;  x✝ : k < P.n  ⊢ P.sgl i j k = …
  by_cases p : P.inn i = 1 ∧ P.inn j = 1 ∧ P.inn k = 1 <;> by_cases a : i < P.ng <;> by_cases b : j < P.ng <;> by_cases c : k < P.ng <;>
    simp only [sgl, κ, ker, p, a, b, c] <;> simp [div_eq_mul_inv, G.zero, a, b, c]

theorem lower (G : Grid P.n P.ng P.δ P.inn) (hC : ∀ c k, P.C c k = P.W c k) (sym : ∀ r c j k, r + c ≤ P.az → P.X r c j k = P.X c r k j)
    {R R' h h' N e N' e' g g'} (Ax : Axis P.n P.δ (P.W 0) (P.M 0) R N e) (Az : Axis P.n P.δ (P.W P.az) (P.M P.az) R' N' e')
    (oA : IsOdd P.n (P.inn · = 1) h g e) (oZ : IsOdd P.n (P.inn · = 1) h' g' e') (hg : g < P.n) (hg' : g' < P.n) (ig : P.inn g = 1) (ig' : P.inn g' = 1)
    (z : ∀ i < P.ng, ∀ j < P.ng, ∀ k < P.ng, i + j + k = 0 ∨ (P.inn i = 1 ∧ P.inn j = 1 ∧ P.inn k = 1) ∨ P.chg i j k = 0)
    {L C : ℝ} (hL : 0 < L) (L1 : R ≤ L) (L2 : R' ≤ L) (C0 : 0 ≤ C) {φ : Space → ℝ} (s : ContDiff ℝ ∞ φ) (c : HasCompactSupport φ)
    (one : ∫ x in box h h h', (φ x - 1) ^ 2 ≤ C * ∫ x, gradSq φ x) :
    8 * P.src g g g' ≤ (√(8 * (P.total (1 / 2) 1 + P.extra)) + √(11 * L ^ 2 * (8 * P.chg 0 0 0)) +
      √(C * (8 * S3 P.n fun i j k => if P.inn i = 1 ∧ P.inn j = 1 ∧ P.inn k = 1 then P.chg i j k else 0))) * √(∫ x, gradSq φ x) := by
  let V : ℕ → ℕ → ℕ → ℝ := fun i j k => if P.inn i = 1 ∧ P.inn j = 1 ∧ P.inn k = 1 then 0 else P.src i j k / (P.δ i + P.δ j + P.δ k)
  have := thomson Ax Az oA oZ hg hg' (fun i j k => if i < P.n then P.δ i * V i j k else P.X 0 P.az j k)
    (fun i j k => if j < P.n then P.δ j * V i j k else P.X 0 P.az i k) (fun i j k => if k < P.n then P.δ k * V i j k else P.X 0 0 i j)
    (fun i j k => if P.inn i = 1 ∧ P.inn j = 1 ∧ P.inn k = 1 then P.src i j k else 0)
    (fun i j k => if P.inn i = 1 ∧ P.inn j = 1 ∧ P.inn k = 1 then 0 else if P.δ i + P.δ j + P.δ k = 0 then P.src i j k else 0)
    (by simp +contextual) (by simp +contextual) (by simp +contextual) (fun _ _ _ p => if_neg p) (fun i hi j hj k hk => by
      --> i : ℕ;  hi : i < P.n;  j : ℕ;  hj : j < P.n;  k : ℕ;  hk : k < P.n  ⊢ (long)
      simp only [hi, hj, hk, lt_irrefl, if_true, if_false, V]; split_ifs with p q
      --> p : P.inn i = 1 ∧ P.inn j = 1 ∧ P.inn k = 1
      --> ⊢ P.δ i * 0 - P.X 0 P.az j k + (P.δ j * 0 - P.X 0 P.az i k) + (P.δ k * 0 - P.X 0 0 i j) + P.src i j k + 0 = 0
      · unfold src; /-> ⊢ … + (P.X 0 P.az j k + P.X 0 P.az i k + P.X 0 0 i j) + 0 = 0 -/ ring
      --> p : ¬(P.inn i = 1 ∧ P.inn j = 1 ∧ P.inn k = 1);  q : P.δ i + P.δ j + P.δ k = 0
      --> ⊢ P.δ i * (P.src i j k / (P.δ i + P.δ j + P.δ k)) - P.X 0 P.az j k + (P.δ j * (P.src i j k / (P.δ i + P.δ j + P.δ k)) - P.X 0 P.az i k) + (P.δ k * (P.src i j k / (P.δ i + P.δ j + P.δ k)) - P.X 0 0 i j) + 0 + P.src i j k = 0
      · rw [q]; unfold src; /-> ⊢ P.δ i * ((P.X 0 P.az j k + P.X 0 P.az i k + P.X 0 0 i j) / 0) - P.X 0 P.az j k + (P.δ j * ((P.X 0 P.az j k + P.X 0 P.az i k + P.X 0 0 i j) / 0) - P.X 0 P.az i k) + (P.δ k * ((P.X 0 P.az j k + P.X 0 P.az i k + P.X 0 0 i j) / 0) - P.X 0 0 i j) + 0 + (P.X 0 P.az j k + P.X 0 P.az i k + P.X 0 0 i j) = 0 -/ ring
      --> p : ¬(P.inn i = 1 ∧ P.inn j = 1 ∧ P.inn k = 1);  q : ¬P.δ i + P.δ j + P.δ k = 0
      --> ⊢ P.δ i * (P.src i j k / (P.δ i + P.δ j + P.δ k)) - P.X 0 P.az j k + (P.δ j * (P.src i j k / (P.δ i + P.δ j + P.δ k)) - P.X 0 P.az i k) + (P.δ k * (P.src i j k / (P.δ i + P.δ j + P.δ k)) - P.X 0 0 i j) + 0 + 0 = 0
      · field_simp; unfold src; ring) hL L1 L2 C0 s c one
  rw [if_pos ⟨ig, ig, ig'⟩] at this
  refine this.trans ?_
  gcongr (√(8 * ?_) + √(_ * (8 * ?_)) + √(_ * (8 * ?_))) * _
  · apply le_of_eq
    have s0 := fun j k => sym 0 0 j k (by simp)
    --> s0 : ∀ (j k : ℕ), P.X 0 0 j k = P.X 0 0 k j  ⊢ (long)
    have s1 := fun j k => sym P.az 0 j k (by simp)
    --> s1 : ∀ (j k : ℕ), P.X P.az 0 j k = P.X 0 P.az k j  ⊢ (long)
    have b1 : S3 P.n (fun i j k => P.W 0 i / P.δ i * P.W 0 j * P.W P.az k * (P.δ i * V i j k) ^ 2) + S3 P.n (fun i j k => P.W 0 i * (P.W 0 j / P.δ j) * P.W P.az k * (P.δ j * V i j k) ^ 2) +
        S3 P.n (fun i j k => P.W 0 i * P.W 0 j * (P.W P.az k / P.δ k) * (P.δ k * V i j k) ^ 2) = S3 P.n P.sgl := by
      simp only [S3_add]; refine S3_congr fun i _ j _ k _ => ?_
      --> i : ℕ;  x✝² : i < P.n;  j : ℕ;  x✝¹ : j < P.n;  k : ℕ;  x✝ : k < P.n  ⊢ … + … + … = P.sgl i j k
      have m : ∀ x : ℝ, x * x / x = x := mul_self_div_self
      trans P.W 0 i * P.W 0 j * P.W P.az k * V i j k ^ 2 * (P.δ i + P.δ j + P.δ k)
      --> ⊢ … = P.W 0 i * P.W 0 j * P.W P.az k * V i j k ^ 2 * (P.δ i + P.δ j + P.δ k)
      · linear_combination P.W 0 i * P.W 0 j * P.W P.az k * V i j k ^ 2 * (m (P.δ i) + m (P.δ j) + m (P.δ k))
      --> ⊢ P.W 0 i * P.W 0 j * P.W P.az k * V i j k ^ 2 * (P.δ i + P.δ j + P.δ k) = P.sgl i j k
      simp only [V, sgl, chg]; split_ifs; /-> h✝ : P.inn i = 1 ∧ P.inn j = 1 ∧ P.inn k = 1  ⊢ P.W 0 i * P.W 0 j * P.W P.az k * 0 ^ 2 * (P.δ i + P.δ j + P.δ k) = 0 -/ simp
      --> h✝ : ¬(P.inn i = 1 ∧ P.inn j = 1 ∧ P.inn k = 1)
      --> ⊢ P.W 0 i * P.W 0 j * P.W P.az k * (P.src i j k / (P.δ i + P.δ j + P.δ k)) ^ 2 * (P.δ i + P.δ j + P.δ k) = P.W 0 i * P.W 0 j * P.W P.az k * P.src i j k ^ 2 / (P.δ i + P.δ j + P.δ k)
      by_cases q : P.δ i + P.δ j + P.δ k = 0
      --> q : P.δ i + P.δ j + P.δ k = 0
      · simp [q]
      --> q : ¬P.δ i + P.δ j + P.δ k = 0
      · field_simp
    have b2 : (P.A3 0 0 P.az + P.A3 0 0 P.az + P.A3 P.az 0 0) + 2 * (P.B 0 0 P.az + P.B 0 P.az 0 + P.B P.az 0 0) = S3 P.n fun i j k => P.chg i j k * P.κ i j k := by
      nth_rewrite 2 [show P.A3 0 0 P.az = _ from S3_12 _ _]
      --> ⊢ (P.A3 0 0 P.az + S3 P.n fun i j k => P.C P.az k * P.W 0 i * P.X 0 P.az i k ^ 2 * (P.W 0 j * P.κ j i k)) + P.A3 P.az 0 0 + … = …
      rw [show P.A3 P.az 0 0 = _ from S3_13 _ _, show P.B P.az 0 0 = _ from S3_13 _ _, show P.B 0 P.az 0 = _ from S3_23 _ _]
      --> ⊢ (… + S3 P.n fun i j k => P.C 0 i * P.W 0 j * P.X 0 0 j i ^ 2 * (P.W P.az k * P.κ k j i)) + 2 * ((P.B 0 0 P.az + S3 P.n fun i j k => P.C 0 j * P.b 0 P.az 0 i k j) + S3 P.n fun i j k => P.C 0 i * P.b P.az 0 0 k j i) = …
      simp only [A3, B, S3_add, S3_mul]; refine S3_congr fun i _ j _ k _ => ?_
      --> i : ℕ;  x✝² : i < P.n;  j : ℕ;  x✝¹ : j < P.n;  k : ℕ;  x✝ : k < P.n
      --> ⊢ P.C P.az k * P.W 0 j * P.X 0 P.az j k ^ 2 * (P.W 0 i * P.κ i j k) + … + … + 2 * (P.C P.az k * P.b 0 0 P.az i j k + P.C 0 j * P.b 0 P.az 0 i k j + P.C 0 i * P.b P.az 0 0 k j i) = P.chg i j k * P.κ i j k
      simp only [b, κ, hC, chg, src]
      rw [ker12 _ _ _ i j k, ker23 _ _ _ i j k, ker13 _ _ _ i j k, s1 k j, s1 k i, s0 j i]; ring
    have b3 : P.A3 0 P.az 0 = P.A3 0 0 P.az := (S3_23 _ _).trans (S3_congr fun i _ j _ k _ => by simp only [κ, hC]; rw [ker23, s1]; /-> i : ℕ;  x✝² : i < P.n;  j : ℕ;  x✝¹ : j < P.n;  k : ℕ;  x✝ : k < P.n  ⊢ P.W 0 j * P.W P.az k * P.X 0 P.az j k ^ 2 * (P.W 0 i * ker P.ng P.δ P.inn i j k) = P.W P.az k * P.W 0 j * P.X 0 P.az j k ^ 2 * (P.W 0 i * ker P.ng P.δ P.inn i j k) -/ ring)
    have b4 : P.A2 P.az 0 = P.A2 0 P.az := (S2_swap _ _).trans (S2_congr fun j _ k _ => by simp only [hC]; rw [s1]; /-> j : ℕ;  x✝¹ : j < P.n;  k : ℕ;  x✝ : k < P.n  ⊢ P.W 0 j * P.W P.az k * P.X 0 P.az j k ^ 2 = P.W P.az k * P.W 0 j * P.X 0 P.az j k ^ 2 -/ ring)
    rw [P.sgl_eq G, ← b2] at b1
    --> b1 : … = P.A3 0 0 P.az + P.A3 0 0 P.az + P.A3 P.az 0 0 + 2 * (P.B 0 0 P.az + P.B 0 P.az 0 + P.B P.az 0 0) + P.extra
    --> ⊢ (long)
    simp only [Q, sum_range_succ, sum_add_distrib, mw_self, lt_irrefl, if_false]
    simp +contextual only [mw, if_mem]
    have q1 : P.M 0 * P.A2 0 P.az = S2 P.n fun j k => P.M 0 * P.W 0 j * P.W P.az k * P.X 0 P.az j k ^ 2 := by
      rw [A2, S2_mul]; /-> ⊢ (S2 P.n fun i j => P.M 0 * (P.C P.az j * P.W 0 i * P.X 0 P.az i j ^ 2)) = … -/ exact S2_congr fun _ _ _ _ => by rw [hC]; /-> x✝² : x✝³ < P.n;  x✝ : x✝¹ < P.n  ⊢ P.M 0 * (P.W P.az x✝¹ * P.W 0 x✝³ * P.X 0 P.az x✝³ x✝¹ ^ 2) = P.M 0 * P.W 0 x✝³ * P.W P.az x✝¹ * P.X 0 P.az x✝³ x✝¹ ^ 2 -/ ring
    have q2 : P.M 0 * P.A2 0 P.az = S2 P.n fun j k => P.W 0 j * P.M 0 * P.W P.az k * P.X 0 P.az j k ^ 2 := q1.trans (S2_congr fun _ _ _ _ => by ring)
    have q3 : P.M P.az * P.A2 0 0 = S2 P.n fun j k => P.W 0 j * P.W 0 k * P.M P.az * P.X 0 0 j k ^ 2 := by
      rw [A2, S2_mul]; /-> ⊢ (S2 P.n fun i j => P.M P.az * (P.C 0 j * P.W 0 i * P.X 0 0 i j ^ 2)) = … -/ exact S2_congr fun _ _ _ _ => by rw [hC]; /-> x✝² : x✝³ < P.n;  x✝ : x✝¹ < P.n  ⊢ P.M P.az * (P.W 0 x✝¹ * P.W 0 x✝³ * P.X 0 0 x✝³ x✝¹ ^ 2) = P.W 0 x✝³ * P.W 0 x✝¹ * P.M P.az * P.X 0 0 x✝³ x✝¹ ^ 2 -/ ring
    simp only [total, A_eq, b3, b4]; simp only [S2, S3] at b1 q1 q2 q3
    --> b1 : ∑ x ∈ range P.n, ∑ x_1 ∈ range P.n, ∑ x_2 ∈ range P.n, P.W 0 x / P.δ x * P.W 0 x_1 * P.W P.az x_2 * (P.δ x * V x x_1 x_2) ^ 2 + ∑ x ∈ range P.n, ∑ x_1 ∈ range P.n, ∑ x_2 ∈ range P.n, P.W 0 x * (P.W 0 x_1 / P.δ x_1) * P.W P.az x_2 * (P.δ x_1 * V x x_1 x_2) ^ 2 + ∑ x ∈ range P.n, ∑ x_1 ∈ range P.n, ∑ x_2 ∈ range P.n, P.W 0 x * P.W 0 x_1 * (P.W P.az x_2 / P.δ x_2) * (P.δ x_2 * V x x_1 x_2) ^ 2 = …
    --> q1 : P.M 0 * P.A2 0 P.az = ∑ x ∈ range P.n, ∑ x_1 ∈ range P.n, P.M 0 * P.W 0 x * P.W P.az x_1 * P.X 0 P.az x x_1 ^ 2
    --> q2 : P.M 0 * P.A2 0 P.az = ∑ x ∈ range P.n, ∑ x_1 ∈ range P.n, P.W 0 x * P.M 0 * P.W P.az x_1 * P.X 0 P.az x x_1 ^ 2
    --> q3 : P.M P.az * P.A2 0 0 = ∑ x ∈ range P.n, ∑ x_1 ∈ range P.n, P.W 0 x * P.W 0 x_1 * P.M P.az * P.X 0 0 x x_1 ^ 2
    --> ⊢ (long)
    linear_combination b1 - q1 - q2 - q3
  --> ⊢ Q P.n P.n P.n (fun i j k => if … then 0 else if P.δ i + P.δ j + P.δ k = 0 then P.src i j k else 0) (P.W 0) (P.W 0) (P.W P.az) ≤ P.chg 0 0 0
  · have n0 : 0 < P.n := by omega
    trans S3 P.n fun i j k => if k = 0 then if j = 0 then if i = 0 then P.chg i j k else 0 else 0 else 0
    swap; /-> ⊢ (S3 P.n fun i j k => if k = 0 then if j = 0 then if i = 0 then P.chg i j k else 0 else 0 else 0) ≤ P.chg 0 0 0 -/ simp [S3, n0]
    --> ⊢ … ≤ S3 P.n fun i j k => if k = 0 then if j = 0 then if i = 0 then P.chg i j k else 0 else 0 else 0
    refine sum_le_sum fun i hi => sum_le_sum fun j hj => sum_le_sum fun k hk => ?_
    --> i : ℕ;  hi : i ∈ range P.n;  j : ℕ;  hj : j ∈ range P.n;  k : ℕ;  hk : k ∈ range P.n
    --> ⊢ P.W 0 i * P.W 0 j * P.W P.az k * … i j k ^ 2 ≤ (fun i j k => …) i j k
    have nn : 0 ≤ P.chg i j k := by have := Ax.edge.nonneg hi; have := Ax.edge.nonneg hj; have := Az.edge.nonneg hk; unfold chg; /-> this✝¹ : 0 ≤ P.W 0 i;  this✝ : 0 ≤ P.W 0 j;  this : 0 ≤ P.W P.az k  ⊢ 0 ≤ P.W 0 i * P.W 0 j * P.W P.az k * P.src i j k ^ 2 -/ positivity
    have rhs : 0 ≤ if k = 0 then if j = 0 then if i = 0 then P.chg i j k else 0 else 0 else 0 := by positivity
    rw [mem_range] at hi hj hk; dsimp only
    --> hi : i < P.n;  hj : j < P.n;  hk : k < P.n
    --> ⊢ P.W 0 i * P.W 0 j * P.W P.az k * (if … then 0 else …) ^ 2 ≤ …
    by_cases p : P.inn i = 1 ∧ P.inn j = 1 ∧ P.inn k = 1
    --> p : P.inn i = 1 ∧ P.inn j = 1 ∧ P.inn k = 1
    · simpa [p] using rhs
    --> p : ¬(P.inn i = 1 ∧ P.inn j = 1 ∧ P.inn k = 1)
    by_cases q : P.δ i + P.δ j + P.δ k = 0
    swap; /-> q : ¬P.δ i + P.δ j + P.δ k = 0 -/ simpa [q] using rhs
    --> q : P.δ i + P.δ j + P.δ k = 0
    rw [if_neg p, if_pos q]; change P.chg i j k ≤ _
    --> ⊢ P.chg i j k ≤ if k = 0 then if j = 0 then if i = 0 then P.chg i j k else 0 else 0 else 0
    have := G.nonneg hi; have := G.nonneg hj; have := G.nonneg hk
    --> this✝¹ : 0 ≤ P.δ i;  this✝ : 0 ≤ P.δ j;  this : 0 ≤ P.δ k
    rcases z i (not_le.1 fun a => by linarith [G.pos i hi a]) j (not_le.1 fun a => by linarith [G.pos j hj a]) k (not_le.1 fun a => by linarith [G.pos k hk a]) with a | a | a
    --> a : i + j + k = 0
    · rw [if_pos (by omega), if_pos (by omega), if_pos (by omega)]
    --> a : P.inn i = 1 ∧ P.inn j = 1 ∧ P.inn k = 1
    · exact (p a).elim
    --> a : P.chg i j k = 0
    · exact a.trans_le rhs
  --> ⊢ Q P.n P.n P.n (fun i j k => if … then P.src i j k else 0) (P.W 0) (P.W 0) (P.W P.az) ≤ S3 P.n fun i j k => if P.inn i = 1 ∧ P.inn j = 1 ∧ P.inn k = 1 then P.chg i j k else 0
  · exact (S3_congr fun i _ j _ k _ => by dsimp only; split_ifs <;> simp [chg]).le

end Net
end Cap
end

/-! # The checker's sum for one column -/
noncomputable section
namespace Cap
open Finset Numerics

lemma trim_eq (x y : ℝ) : trim x y = x := add_sub_cancel_right x y

def net (b : ℕ) : Net := ⟨nn b, ng, az, dl b, mass b, inn b, wt b, ct b, line b, X b⟩

def H (b k : ℕ) := half (col b 0 (group b k)) (bd b (group b k)) (blk b 0 (group b k)) (blk b 2 (group b k))

lemma gmom_eq (b side ch c p : ℕ) : gmom b side ch c p = ∑ i ∈ range (8 * c),
    if side = 0 then wch b ch i * dl b i ^ p else wch b ch (nn b - 1 - i) * (1 / dl b (nn b - 1 - i)) ^ (p + 1) := by
  induction c with
  --> ⊢ gmom b side ch 0 p = ∑ i ∈ range (8 * 0), …
  | zero => rw [gmom]; /-> ⊢ (if 0 = 0 then 0 else gmom b side ch (0 - 1) p + gpart b side ch (0 - 1) p) = … -/ simp
  | succ c ih =>
    --> ih : gmom b side ch c p = ∑ i ∈ range (8 * c), if side = 0 then wch b ch i * dl b i ^ p else wch b ch (nn b - 1 - i) * (1 / dl b (nn b - 1 - i)) ^ (p + 1)
    --> ⊢ gmom b side ch (c + 1) p = ∑ i ∈ range (8 * (c + 1)), …
    rw [gmom, if_neg c.succ_ne_zero, Nat.add_sub_cancel, ih, mul_add, sum_range_add, gpart]; congr 1
    --> ⊢ (if side = 0 then ∑ t ∈ range 8, wch b ch (8 * c + t) * gpow b 0 (8 * c + t) p else ∑ t ∈ range 8, wch b ch (nn b - 1 - (8 * c + t)) * gpow b 1 (nn b - 1 - (8 * c + t)) p) = ∑ x ∈ range (8 * 1), if side = 0 then wch b ch (8 * c + x) * dl b (8 * c + x) ^ p else wch b ch (nn b - 1 - (8 * c + x)) * (1 / dl b (nn b - 1 - (8 * c + x))) ^ (p + 1)
    split_ifs <;> refine sum_congr rfl fun t _ => congrArg _ ?_
    --> h✝ : side = 0;  t : ℕ;  x✝ : t ∈ range (8 * 1)  ⊢ gpow b 0 (8 * c + t) p = dl b (8 * c + t) ^ p
    · simp [gpow]
    --> h✝ : ¬side = 0;  t : ℕ;  x✝ : t ∈ range (8 * 1)
    --> ⊢ gpow b 1 (nn b - 1 - (8 * c + t)) p = (1 / dl b (nn b - 1 - (8 * c + t))) ^ (p + 1)
    · rw [gpow, if_neg one_ne_zero]; /-> ⊢ (if dl b (nn b - 1 - (8 * c + t)) = 0 then 0 else …) = (1 / dl b (nn b - 1 - (8 * c + t))) ^ (p + 1) -/ split_ifs with h <;> simp [h]

lemma ghor_eq (b side ch c : ℕ) (y : ℝ) (p l : ℕ) : ghor b side ch c y p l = alt (fun q => gmom b side ch c (p + q)) l y := by
  induction l generalizing p with
  --> ⊢ ghor b side ch c y p 0 = alt (fun q => gmom b side ch c (p + q)) 0 y
  | zero => rw [ghor]; /-> ⊢ (if 0 = 0 then gmom b side ch c p else gmom b side ch c p - y * ghor b side ch c y (p + 1) (0 - 1)) = … -/ simp [alt]
  | succ l ih =>
    --> ih : ∀ (p : ℕ), ghor b side ch c y p l = alt (fun q => gmom b side ch c (p + q)) l y
    --> ⊢ ghor b side ch c y p (l + 1) = alt (fun q => gmom b side ch c (p + q)) (l + 1) y
    rw [ghor, if_neg l.succ_ne_zero, Nat.add_sub_cancel, ih, alt, alt, sum_range_succ' _ (l + 1), sub_eq_neg_add, ← neg_mul, mul_sum]
    --> ⊢ ∑ i ∈ range (l + 1), -y * (gmom b side ch c (p + 1 + i) * (-y) ^ i) + gmom b side ch c p = ∑ k ∈ range (l + 1), gmom b side ch c (p + (k + 1)) * (-y) ^ (k + 1) + gmom b side ch c (p + 0) * (-y) ^ 0
    congr 1
    --> ⊢ ∑ i ∈ range (l + 1), -y * (gmom b side ch c (p + 1 + i) * (-y) ^ i) = ∑ k ∈ range (l + 1), gmom b side ch c (p + (k + 1)) * (-y) ^ (k + 1)
    · exact sum_congr rfl fun q _ => by rw [add_assoc, add_comm 1]; /-> q : ℕ;  x✝ : q ∈ range (l + 1)  ⊢ -y * (gmom b side ch c (p + (q + 1)) * (-y) ^ q) = gmom b side ch c (p + (q + 1)) * (-y) ^ (q + 1) -/ ring
    --> ⊢ gmom b side ch c p = gmom b side ch c (p + 0) * (-y) ^ 0
    · simp

lemma cheb_eq (a : ℕ) (x : ℝ) (n : ℕ) : ∀ N, n ≤ N → ∑ q ∈ range (N + 1), cheb a n q * x ^ q = (Polynomial.Chebyshev.T ℝ n).eval (1 + 2 / theta a * x) := by
  have c0 : ∀ n, cheb a n 0 = 1 := fun n => by rw [cheb]; /-> ⊢ (if n < 0 then 0 else if 0 = 0 then 1 else if n < 2 then 2 / theta a else 2 * cheb a (n - 1) 0 + 4 / theta a * cheb a (n - 1) (0 - 1) - cheb a (n - 2) 0) = 1 -/ simp
  have cz : ∀ n q, n < q → cheb a n q = 0 := fun n q h => by rw [cheb, if_pos h]
  induction n using Nat.twoStepInduction with
  --> ⊢ ∀ (N : ℕ), 0 ≤ N → ∑ q ∈ range (N + 1), cheb a 0 q * x ^ q = Polynomial.eval (1 + 2 / theta a * x) (Polynomial.Chebyshev.T ℝ ↑0)
  | zero => intro N _; /-> N : ℕ;  a✝ : 0 ≤ N -/ simp [sum_range_succ', c0, cz]
  | one =>
    --> ⊢ ∀ (N : ℕ), 1 ≤ N → ∑ q ∈ range (N + 1), cheb a 1 q * x ^ q = Polynomial.eval (1 + 2 / theta a * x) (Polynomial.Chebyshev.T ℝ ↑1)
    rintro (_ | N) h; /-> h : 1 ≤ 0  ⊢ ∑ q ∈ range (0 + 1), cheb a 1 q * x ^ q = Polynomial.eval (1 + 2 / theta a * x) (Polynomial.Chebyshev.T ℝ ↑1) -/ omega
    --> N : ℕ;  h : 1 ≤ N + 1  ⊢ ∑ q ∈ range (N + 1 + 1), cheb a 1 q * x ^ q = …
    have : cheb a 1 1 = 2 / theta a := by rw [cheb]; /-> ⊢ (if 1 < 1 then 0 else if 1 = 0 then 1 else if 1 < 2 then 2 / theta a else 2 * cheb a (1 - 1) 1 + 4 / theta a * cheb a (1 - 1) (1 - 1) - cheb a (1 - 2) 1) = 2 / theta a -/ simp
    simp [sum_range_succ', c0, cz, this]; /-> ⊢ 2 / theta a * x + 1 = 1 + 2 / theta a * x -/ ring
  | more n h0 h1 =>
    --> h0 : ∀ (N : ℕ), n ≤ N → ∑ q ∈ range (N + 1), cheb a n q * x ^ q = Polynomial.eval (1 + 2 / theta a * x) (Polynomial.Chebyshev.T ℝ ↑n)
    --> h1 : ∀ (N : ℕ), n + 1 ≤ N → ∑ q ∈ range (N + 1), cheb a (n + 1) q * x ^ q = Polynomial.eval (1 + 2 / theta a * x) (Polynomial.Chebyshev.T ℝ ↑(n + 1))
    --> ⊢ ∀ (N : ℕ), n + 2 ≤ N → ∑ q ∈ range (N + 1), cheb a (n + 2) q * x ^ q = Polynomial.eval (1 + 2 / theta a * x) (Polynomial.Chebyshev.T ℝ ↑(n + 2))
    rintro (_ | N) h; /-> h : n + 2 ≤ 0  ⊢ ∑ q ∈ range (0 + 1), cheb a (n + 2) q * x ^ q = … -/ omega
    --> N : ℕ;  h : n + 2 ≤ N + 1  ⊢ ∑ q ∈ range (N + 1 + 1), cheb a (n + 2) q * x ^ q = …
    have a0 := h0 (N + 1) (by omega); have a1 := h1 (N + 1) (by omega); have a2 := h1 N (by omega)
    --> a0 : ∑ q ∈ range (N + 1 + 1), cheb a n q * x ^ q = Polynomial.eval (1 + 2 / theta a * x) (Polynomial.Chebyshev.T ℝ ↑n)
    --> a1 : ∑ q ∈ range (N + 1 + 1), cheb a (n + 1) q * x ^ q = Polynomial.eval (1 + 2 / theta a * x) (Polynomial.Chebyshev.T ℝ ↑(n + 1))
    --> a2 : ∑ q ∈ range (N + 1), cheb a (n + 1) q * x ^ q = Polynomial.eval (1 + 2 / theta a * x) (Polynomial.Chebyshev.T ℝ ↑(n + 1))
    rw [sum_range_succ', c0] at a0 a1 ⊢
    --> a0 : ∑ k ∈ range (N + 1), cheb a n (k + 1) * x ^ (k + 1) + 1 * x ^ 0 = …
    --> a1 : ∑ k ∈ range (N + 1), cheb a (n + 1) (k + 1) * x ^ (k + 1) + 1 * x ^ 0 = …
    --> ⊢ ∑ k ∈ range (N + 1), cheb a (n + 2) (k + 1) * x ^ (k + 1) + 1 * x ^ 0 = …
    rw [sum_congr rfl (g := fun q => 2 * (cheb a (n + 1) (q + 1) * x ^ (q + 1)) + 4 / theta a * x * (cheb a (n + 1) q * x ^ q) - cheb a n (q + 1) * x ^ (q + 1)) fun q _ => by
      --> q : ℕ;  x✝ : q ∈ range (N + 1)
      --> ⊢ cheb a (n + 2) (q + 1) * x ^ (q + 1) = 2 * (cheb a (n + 1) (q + 1) * x ^ (q + 1)) + 4 / theta a * x * (cheb a (n + 1) q * x ^ q) - cheb a n (q + 1) * x ^ (q + 1)
      by_cases e : n + 2 < q + 1
      --> e : n + 2 < q + 1
      · rw [cz _ _ e, cz (n + 1) _ (by omega), cz (n + 1) _ (by omega), cz n _ (by omega)]; /-> ⊢ 0 * x ^ (q + 1) = 2 * (0 * x ^ (q + 1)) + 4 / theta a * x * (0 * x ^ q) - 0 * x ^ (q + 1) -/ ring
      --> e : ¬n + 2 < q + 1
      · rw [cheb.eq_1 a (n + 2), if_neg e, if_neg (by omega), if_neg (by omega)]; simp; ring, sum_sub_distrib, sum_add_distrib, ← mul_sum, ← mul_sum]
    --> ⊢ 2 * ∑ i ∈ range (N + 1), cheb a (n + 1) (i + 1) * x ^ (i + 1) + 4 / theta a * x * ∑ i ∈ range (N + 1), cheb a (n + 1) i * x ^ i - ∑ x_1 ∈ range (N + 1), cheb a n (x_1 + 1) * x ^ (x_1 + 1) + 1 * x ^ 0 = …
    push_cast at a1 a2 ⊢; rw [Polynomial.Chebyshev.T_add_two]; simp only [Polynomial.eval_sub, Polynomial.eval_mul, Polynomial.eval_X, Polynomial.eval_ofNat]
    --> a1 : … = Polynomial.eval (1 + 2 / theta a * x) (Polynomial.Chebyshev.T ℝ (↑n + 1))
    --> a2 : … = Polynomial.eval (1 + 2 / theta a * x) (Polynomial.Chebyshev.T ℝ (↑n + 1))
    --> ⊢ … = 2 * (1 + 2 / theta a * x) * Polynomial.eval (1 + 2 / theta a * x) (Polynomial.Chebyshev.T ℝ (↑n + 1)) - Polynomial.eval (1 + 2 / theta a * x) (Polynomial.Chebyshev.T ℝ ↑n)
    linear_combination 2 * a1 + 4 / theta a * x * a2 - a0

lemma cheb_accel {a n : ℕ} {θ : ℝ} (h0 : 0 < theta a) (h : ∀ q < n + 1, 0 < cheb a n q) (hθ : θ ≤ theta a) : Accel (gam a n) n θ (1 / peak a n) := by
  have pk : 0 < peak a n := sum_pos (fun q hq => h q (mem_range.1 hq)) (by simp)
  refine ⟨fun q => cheb a n q / peak a n, fun q hq => (div_pos (h q (mem_range.1 hq)) pk).le, by rw [← sum_div]; /-> ⊢ (∑ i ∈ range (n + 1), cheb a n i) / peak a n = 1 -/ exact div_self pk.ne',
    fun p _ => by rw [gam, short, trim_eq, sum_div], fun t t0 t1 => ?_⟩
  --> t : ℝ;  t0 : 0 ≤ t;  t1 : t ≤ θ
  --> ⊢ |∑ q ∈ range (n + 1), (fun q => cheb a n q / peak a n) q * (-t) ^ q| ≤ 1 / peak a n
  simp only [div_mul_eq_mul_div, ← sum_div]
  --> ⊢ |(∑ i ∈ range (n + 1), cheb a n i * (-t) ^ i) / peak a n| ≤ 1 / peak a n
  rw [cheb_eq a _ n n le_rfl, abs_div, abs_of_pos pk]; gcongr
  --> ⊢ |Polynomial.eval (1 + 2 / theta a * -t) (Polynomial.Chebyshev.T ℝ ↑n)| ≤ 1
  have : t / theta a ≤ 1 := (div_le_one h0).2 (t1.trans hθ)
  have : 0 ≤ t / theta a := by positivity
  exact Polynomial.Chebyshev.abs_eval_T_real_le_one _ (by rw [show 2 / theta a * -t = -2 * (t / theta a) by ring, abs_le]; /-> ⊢ -1 ≤ 1 + -2 * (t / theta a) ∧ 1 + -2 * (t / theta a) ≤ 1 -/ constructor <;> linarith)

lemma chan_le {b ν j k ch : ℕ} (G : Grid (nn b) ng (dl b) (inn b)) (hν : ν ≤ az) (Z : 0 < dl b j + dl b k) (w0 : ∀ ax, ∀ i < nn b, 0 ≤ wt b ax i)
    (wo : ∀ i < nn b, inn b i ≠ 1 → wt b ν i ≤ wout b i) (wo0 : ∀ i < nn b, 0 ≤ wout b i) (hch : (if inn b j * inn b k = 1 then 1 + az else ν) = ch) :
    (∀ i < nn b, 0 ≤ wch b ch i) ∧ (∀ i < ng, wch b ch i = 0) ∧ 0 ≤ wzero b ch ∧ ∑ i ∈ range (nn b), wt b ν i * ker ng (dl b) (inn b) i j k ≤
      1 / (dl b j + dl b k) * (if j < ng then 0 else wzero b ch) + ∑ i ∈ range (nn b), wch b ch i / (dl b i + (dl b j + dl b k)) := by
  obtain ⟨u, hu⟩ : ∃ u : ℕ → ℝ, ∀ i, (if ch ≤ az then wt b ch i else wout b i) = u i := ⟨_, fun _ => rfl⟩
  have hu' : ∀ i, u i = if inn b j * inn b k = 1 then wout b i else wt b ν i := fun i => by
    --> i : ℕ  ⊢ u i = if inn b j * inn b k = 1 then wout b i else wt b ν i
    rw [← hu, ← hch]; by_cases e : inn b j * inn b k = 1
    --> e : inn b j * inn b k = 1
    --> ⊢ (if (if inn b j * inn b k = 1 then 1 + az else ν) ≤ az then wt b (if inn b j * inn b k = 1 then 1 + az else ν) i else wout b i) = …
    · rw [if_pos e, if_pos e, if_neg (by omega)]
    --> e : ¬inn b j * inn b k = 1
    --> ⊢ (if (if inn b j * inn b k = 1 then 1 + az else ν) ≤ az then wt b (if inn b j * inn b k = 1 then 1 + az else ν) i else wout b i) = …
    · rw [if_neg e, if_neg e, if_pos hν]
  have u0 : ∀ i < nn b, 0 ≤ u i := fun i hi => by rw [hu']; split_ifs; /-> i : ℕ;  hi : i < nn b;  h✝ : inn b j * inn b k = 1  ⊢ 0 ≤ wout b i -/ exacts [wo0 i hi, w0 _ i hi]
  have hwch : ∀ i, wch b ch i = if i < ng then 0 else u i := fun i => by rw [wch, hu]
  have wn : ∀ i < nn b, 0 ≤ wch b ch i := fun i hi => by rw [hwch]; split_ifs; /-> i : ℕ;  hi : i < nn b;  h✝ : i < ng  ⊢ 0 ≤ 0 -/ exacts [le_rfl, u0 i hi]
  refine ⟨wn, fun i hi => by rw [hwch, if_pos hi], sum_nonneg fun i hi => by rw [hu]; exact u0 i ((mem_range.1 hi).trans_le G.le), ?_⟩
  --> ⊢ ∑ i ∈ range (nn b), wt b ν i * ker ng (dl b) (inn b) i j k ≤ (1 / (dl b j + dl b k) * if j < ng then 0 else wzero b ch) + ∑ i ∈ range (nn b), wch b ch i / (dl b i + (dl b j + dl b k))
  have : (if j < ng then 0 else wzero b ch) = ∑ i ∈ range (nn b), if j < ng then 0 else if i < ng then u i else 0 := by
    split_ifs; /-> h✝ : j < ng  ⊢ 0 = ∑ x ∈ range (nn b), 0 -/ simp
    --> h✝ : ¬j < ng  ⊢ wzero b ch = ∑ x ∈ range (nn b), if x < ng then u x else 0
    simp only [wzero, hu]; rw [← sum_filter]; congr 1; ext i; have := G.le; simp only [mem_range, mem_filter]; /-> i : ℕ;  this : ng ≤ nn b  ⊢ i < ng ↔ i < nn b ∧ i < ng -/ omega
  rw [this, mul_sum, ← sum_add_distrib]; refine sum_le_sum fun i hi => ?_
  --> i : ℕ;  hi : i ∈ range (nn b)
  --> ⊢ … ≤ (1 / (dl b j + dl b k) * if j < ng then 0 else if i < ng then u i else 0) + …
  rw [mem_range] at hi
  --> hi : i < nn b
  have := u0 i hi; have := wn i hi; have := G.nonneg hi
  --> this✝¹ : 0 ≤ u i;  this✝ : 0 ≤ wch b ch i;  this : 0 ≤ dl b i
  rw [ker]; split
  --> h✝ : inn b i = 1 ∧ inn b j = 1 ∧ inn b k = 1 ∨ i < ng ∧ j < ng ∨ i < ng ∧ k < ng ∨ j < ng ∧ k < ng
  --> ⊢ wt b ν i * 0 ≤ …
  · rw [mul_zero]; generalize dl b j + dl b k = z at Z; /-> z : ℝ;  Z : 0 < z  ⊢ 0 ≤ (1 / z * if j < ng then 0 else if i < ng then u i else 0) + wch b ch i / (dl b i + z) -/ positivity
  --> h✝ : ¬(inn b i = 1 ∧ inn b j = 1 ∧ inn b k = 1 ∨ i < ng ∧ j < ng ∨ i < ng ∧ k < ng ∨ j < ng ∧ k < ng)
  --> ⊢ wt b ν i * (1 / (dl b i + dl b j + dl b k)) ≤ …
  rename_i p
  --> p : ¬(inn b i = 1 ∧ inn b j = 1 ∧ inn b k = 1 ∨ i < ng ∧ j < ng ∨ i < ng ∧ k < ng ∨ j < ng ∧ k < ng)
  have le : wt b ν i ≤ u i := by
    rw [hu']; split_ifs with e
    --> e : inn b j * inn b k = 1  ⊢ wt b ν i ≤ wout b i
    · exact wo i hi fun a => p (.inl ⟨a, mul_eq_one.1 e⟩)
    --> e : ¬inn b j * inn b k = 1  ⊢ wt b ν i ≤ wt b ν i
    · rfl
  refine (mul_le_mul_of_nonneg_right le (one_div_nonneg.2 (by linarith))).trans_eq ?_
  --> ⊢ u i * (1 / (dl b i + dl b j + dl b k)) = …
  by_cases q : i < ng
  --> q : i < ng
  · rw [hwch, if_neg (by omega), if_pos q, if_pos q, G.zero i q]; /-> ⊢ u i * (1 / (0 + dl b j + dl b k)) = 1 / (dl b j + dl b k) * u i + 0 / (0 + (dl b j + dl b k)) -/ ring
  --> q : ¬i < ng
  · rw [hwch, if_neg q, if_neg q, ite_self]; /-> ⊢ u i * (1 / (dl b i + dl b j + dl b k)) = 1 / (dl b j + dl b k) * 0 + u i / (dl b i + (dl b j + dl b k)) -/ ring

theorem column_le {b ν r c k : ℕ} (G : Grid (nn b) ng (dl b) (inn b)) (hν : ν + r + c = az) (hk : k < nn b)
    (B : Blocks (nn b) ng (col b 0 (group b k)) (bd b (group b k)) (blk b 0 (group b k)) (blk b 2 (group b k)) (top b (group b k)) (fun I => I + blk b 3 (group b k) I)
      (blk b 4 (group b k)) (blk b 5 (group b k)))
    (hγ : ∀ J < col b 0 (group b k), blk b 9 (group b k) J ≠ 0 → Accel (gam (blk b 9 (group b k) J) (blk b 5 (group b k) J)) (blk b 5 (group b k) J)
      (dl b (bd b (group b k) (top b (group b k) J) - 1) / (dl b (bd b (group b k) J) + dl b k)) (1 / peak (blk b 9 (group b k) J) (blk b 5 (group b k) J)))
    (hP : ∀ J < col b 0 (group b k), blk b 5 (group b k) J < 256) (w0 : ∀ ax, ∀ i < nn b, 0 ≤ wt b ax i)
    (wo : ∀ i < nn b, inn b i ≠ 1 → wt b ν i ≤ wout b i) (wo0 : ∀ i < nn b, 0 ≤ wout b i) :
    (∑ j ∈ range (k + 1), (mass b ν + ∑ i ∈ range (nn b), wt b ν i * ker ng (dl b) (inn b) i j k) *
      if b = 1 then (if j < k then wt b r j * X b r c j k ^ 2 else wt b r j * X b r c j k ^ 2 / 2) else
        if j < k then wt b r j * X b r c j k ^ 2 + dl b k * (wt b r j / dl b j) * (X b r c j k + (line b c k - line b r j)) ^ 2 else wt b r j * X b r c j k ^ 2) +
      2 * ((if b = 1 then 1 else -1) * H b k fun i j => (net b).b ν r c i j k) ≤ column b r c k := by
  obtain rfl : ν = az - r - c := by omega
  --> ⊢ (∑ j ∈ range (k + 1), (mass b (az - r - c) + ∑ i ∈ range (nn b), wt b (az - r - c) i * ker ng (dl b) (inn b) i j k) * …) + 2 * ((if b = 1 then 1 else -1) * H b k fun i j => (net b).b (az - r - c) r c i j k) ≤ column b r c k
  unfold column
  extract_lets -merge K K' nu xr ex big g xs f sort pair gabs fabs mom sum1 sum2 pre2 pre1 pre raw cf coef h1 h4 cut series distant field cross error
    chan wide deg start count ya yb yc down up lows mid most order rest m1 m4 m16 m64 green diagonal
  --> K K' nu : ℕ;  xr : ℕ → ℝ;  ex big : ℕ → ℕ;  g xs f : ℕ → ℝ;  sort : ℕ → ℕ;  pair : ℕ → ℕ → ℕ → ℕ → ℝ
  --> gabs fabs : ℕ → ℝ;  mom sum1 sum2 pre2 pre1 pre raw cf coef : ℕ → ℕ → ℕ → ℝ
  --> h1 h4 : ℕ → ℕ → ℕ → ℝ → ℕ → ℝ → ℝ;  cut : ℕ → ℕ → ℝ;  series distant : ℕ → ℕ → ℕ → ℝ → ℝ
  --> field : ℕ → ℕ → ℝ;  cross error : ℝ;  chan : ℕ → ℕ;  wide deg start count : ℕ;  ya : ℕ → ℝ
  --> yb : ℕ → ℕ → ℝ;  yc : ℕ → ℕ → ℕ → ℝ;  down up : ℕ → ℝ;  lows mid : ℕ → ℕ → ℝ;  most : ℕ → ℝ
  --> order : ℕ → ℕ;  rest : ℕ → ℕ → ℝ;  m1 m4 m16 m64 : ℕ → ℕ → ℝ → ℕ → ℝ → ℝ;  green : ℕ → ℝ
  --> diagonal : ℝ  ⊢ … ≤ diagonal + 2 * ((if b = 1 then cross else -cross) + error)
  have hxr : ∀ j, g j = wt b r j * xr j := fun j => by simp only [g, trim_eq]; split_ifs with h; rw [h, mul_zero]; /-> j : ℕ;  h : ¬xr j = 0  ⊢ wt b r j * xr j = wt b r j * xr j -/ rfl
  have hg : ∀ j, g j = wt b r j * X b r c j k := fun j => by simp only [hxr, xr]; /-> j : ℕ  ⊢ (wt b r j * if wt b r j = 0 then 0 else X b r c j k) = wt b r j * X b r c j k -/ split_ifs with h <;> simp [h]
  refine add_le_add ?_ (mul_le_mul_of_nonneg_left ?_ zero_le_two)
  --> ⊢ … ≤ diagonal
  · have hgreen : ∀ j ≤ k, mass b nu + ∑ i ∈ range (nn b), wt b nu i * ker ng (dl b) (inn b) i j k ≤ green j := fun j hj => by
      --> j : ℕ;  hj : j ≤ k
      --> ⊢ mass b nu + ∑ i ∈ range (nn b), wt b nu i * ker ng (dl b) (inn b) i j k ≤ green j
      have hor4 : ∀ e P y, Hor (mid e) P y 4 (m4 e P y) := fun e P y => (Hor.one (h := m1 e P y) fun _ _ => rfl).four (fun _ _ => rfl) rfl
      have hor : ∀ e P y, P < 64 → (if P < 4 then m4 e P y 0 0 else m64 e P y 0 0) = alt (mid e) P y := fun e P y h => by
        --> e P : ℕ;  y : ℝ;  h : P < 64  ⊢ (if P < 4 then m4 e P y 0 0 else m64 e P y 0 0) = alt (mid e) P y
        split_ifs with a
        --> a : P < 4  ⊢ m4 e P y 0 0 = alt (mid e) P y
        · exact (hor4 e P y).eq a
        --> a : ¬P < 4  ⊢ m64 e P y 0 0 = alt (mid e) P y
        · exact (((hor4 e P y).four (g := m16 e P y) (fun _ _ => rfl) (t := 16) rfl).four (g := m64 e P y) (fun _ _ => rfl) (t := 64) rfl).eq h
      simp only [green, hor _ (order (j / 16)) _ (by simp only [order]; /-> ⊢ min (min (gplan b 0 K (j / 16) - 1) 63) deg < 64 -/ omega)]
      --> ⊢ … ≤ if k < ng then mass b nu else if j < ng ∨ gplan b 0 K (j / 16) = 0 then mass b nu + direct b (chan (ex j)) j k else rest (ex j) (j / 16) + alt (mid (ex j)) (order (j / 16)) (dl b j)
      by_cases kg : k < ng
      --> kg : k < ng
      · rw [if_pos kg, sum_eq_zero fun i _ => by rw [ker, if_pos (by omega), mul_zero], add_zero]
      --> kg : ¬k < ng
      have kp := G.pos k hk (not_lt.1 kg)
      --> kp : 0 < dl b k
      have j0 := G.nonneg (hj.trans_lt hk)
      --> j0 : 0 ≤ dl b j
      have Z : 0 < dl b j + dl b k := by positivity
      have fit : ∀ w, 8 * below (k / 16) w + 8 * above b (k / 16) w ≤ nn b := fun w => by simp only [below, above]; /-> w : ℕ  ⊢ 8 * (2 * (k / 16) - w) + 8 * ((nn b - 16 * (k / 16) - 16) / 8 - w) ≤ nn b -/ omega
      obtain ⟨wn, wz, z0, s1⟩ := chan_le (ν := nu) (ch := chan (ex j)) G (by simp only [nu]; omega) Z w0 wo wo0 rfl
      --> wn : ∀ i < nn b, 0 ≤ wch b (chan (ex j)) i;  wz : ∀ i < ng, wch b (chan (ex j)) i = 0
      --> z0 : 0 ≤ wzero b (chan (ex j))
      --> s1 : ∑ i ∈ range (nn b), wt b nu i * ker ng (dl b) (inn b) i j k ≤ (1 / (dl b j + dl b k) * if j < ng then 0 else wzero b (chan (ex j))) + ∑ i ∈ range (nn b), wch b (chan (ex j)) i / (dl b i + (dl b j + dl b k))
      rw [if_neg kg]; split_ifs with p
      --> p : j < ng ∨ gplan b 0 K (j / 16) = 0
      --> ⊢ mass b nu + ∑ i ∈ range (nn b), wt b nu i * ker ng (dl b) (inn b) i j k ≤ mass b nu + direct b (chan (ex j)) j k
      · refine add_le_add le_rfl (s1.trans ?_)
        --> ⊢ (1 / (dl b j + dl b k) * if j < ng then 0 else wzero b (chan (ex j))) + ∑ i ∈ range (nn b), wch b (chan (ex j)) i / (dl b i + (dl b j + dl b k)) ≤ direct b (chan (ex j)) j k
        simp only [direct, trim_eq, ghor_eq, gmom_eq, zero_add, if_true, one_ne_zero, if_false]
        refine (add_le_add le_rfl (green_le G wn wz Z (fit (gplan b 1 (k / 16) (j / 16))) (gplan b 2 (k / 16) (j / 16)) (gplan b 3 (k / 16) (j / 16)))).trans_eq ?_
        rw [mul_add, ← add_assoc, ← add_assoc]
      --> p : ¬(j < ng ∨ gplan b 0 K (j / 16) = 0)
      --> ⊢ mass b nu + ∑ i ∈ range (nn b), wt b nu i * ker ng (dl b) (inn b) i j k ≤ rest (ex j) (j / 16) + alt (mid (ex j)) (order (j / 16)) (dl b j)
      rw [if_neg (by omega)] at s1
      --> s1 : … ≤ 1 / (dl b j + dl b k) * wzero b (chan (ex j)) + …
      simp only [rest]; rw [add_assoc]
      --> ⊢ … ≤ mass b nu + (most (ex j) * (dl b (min (16 * (j / 16) + 15) k) / dl b k) ^ (order (j / 16) + 1) + …)
      refine add_le_add le_rfl (((s1.trans (poly_le G wn wz z0 j0 kp (fit wide) (col b 3 K))).trans_eq ?_).trans
        (alt_cut (mid (ex j)) (N := deg) (min_le_right _ _) j0 (G.mono (j := min (16 * (j / 16) + 15) k) (by omega) (by omega)) (G.mono (by omega) hk) kp))
      refine congrArg (alt · _ _) (funext fun p => ?_)
      --> p : ℕ  ⊢ (long)
      have pw : ∀ e t, yc e (p / 7) t * yb (p % 7) t = wch b (chan e) (start + t) * (1 / (dl b (start + t) + dl b k)) ^ (p + 1) := fun e t => by
        --> e t : ℕ
        --> ⊢ yc e (p / 7) t * yb (p % 7) t = wch b (chan e) (start + t) * (1 / (dl b (start + t) + dl b k)) ^ (p + 1)
        simp only [yc, yb, ya]; split_ifs with z
        --> z : wch b (chan e) (start + t) = 0  ⊢ 0 * (1 / (dl b (start + t) + dl b k)) ^ (p % 7 + 1) = …
        · simp only [z, zero_mul]
        --> z : ¬wch b (chan e) (start + t) = 0
        --> ⊢ wch b (chan e) (start + t) * ((1 / (dl b (start + t) + dl b k)) ^ (6 + 1)) ^ (p / 7) * (1 / (dl b (start + t) + dl b k)) ^ (p % 7 + 1) = …
        · rw [mul_assoc, ← pow_mul, ← pow_add, ← add_assoc, Nat.div_add_mod]
      simp only [mid, pw, down, up, lows, binom, gmom_eq, if_true, one_ne_zero, if_false]; rfl
    refine sum_le_sum fun j hj => ?_
    --> j : ℕ;  hj : j ∈ range (k + 1)
    --> ⊢ (… * …) ≤ if wt b r j = 0 then 0 else green j * if b = 1 then if j < k then g j * xr j else g j * xr j / 2 else if j < k then g j * xr j + (xr j + (line b c k - line b r j)) ^ 2 * ct b r j * dl b k else g j * xr j
    rw [mem_range] at hj
    --> hj : j < k + 1
    by_cases z : wt b r j = 0
    --> z : wt b r j = 0
    · simp [z]
    --> z : ¬wt b r j = 0
    rw [if_neg z, hg, show xr j = X b r c j k from if_neg z]
    --> ⊢ … ≤ green j * if b = 1 then if j < k then wt b r j * X b r c j k * X b r c j k else wt b r j * X b r c j k * X b r c j k / 2 else if j < k then wt b r j * X b r c j k * X b r c j k + (X b r c j k + (line b c k - line b r j)) ^ 2 * ct b r j * dl b k else wt b r j * X b r c j k * X b r c j k
    refine (mul_le_mul_of_nonneg_right (hgreen j (by omega)) ?_).trans_eq (congrArg _ ?_)
    --> ⊢ 0 ≤ if b = 1 then if j < k then wt b r j * X b r c j k ^ 2 else wt b r j * X b r c j k ^ 2 / 2 else if j < k then wt b r j * X b r c j k ^ 2 + dl b k * (wt b r j / dl b j) * (X b r c j k + (line b c k - line b r j)) ^ 2 else wt b r j * X b r c j k ^ 2
    · have := w0 r j (by omega); have := G.nonneg hk; have := G.nonneg (j := j) (by omega); /-> this✝¹ : 0 ≤ wt b r j;  this✝ : 0 ≤ dl b k;  this : 0 ≤ dl b j -/ positivity
    --> ⊢ (if b = 1 then … else …) = …
    · rw [ct]; /-> ⊢ … = if b = 1 then … else if j < k then … + (… * if b = 1 then wt b r j else if dl b j = 0 then 0 else wt b r j / dl b j) * dl b k else … -/ split_ifs with _ _ _ e <;> first | (rw [e]; ring1) | ring1
  --> ⊢ … ≤ (if b = 1 then cross else -cross) + error
  have hs : ∀ i, f i = 0 ∨ sort i = inn b i * inn b k := fun i => by
    --> i : ℕ  ⊢ f i = 0 ∨ sort i = inn b i * inn b k
    by_cases z : if nu = r then xr i = 0 else xs i = 0
    --> z : if nu = r then xr i = 0 else xs i = 0
    · left; simp only [f]; split_ifs at z with a
      --> a : nu = r;  z : xr i = 0
      --> ⊢ (if i < ng ∧ k < ng then 0 else if nu = r then g i else if xs i = 0 then 0 else trim (wt b nu i * xs i) (two (big i))) = 0
      · rw [if_pos a, hxr, z, mul_zero, ite_self]
      --> a : ¬nu = r;  z : xs i = 0
      --> ⊢ (if i < ng ∧ k < ng then 0 else if nu = r then g i else if xs i = 0 then 0 else trim (wt b nu i * xs i) (two (big i))) = 0
      · rw [if_neg a, if_pos z, ite_self]
    --> z : ¬if nu = r then xr i = 0 else xs i = 0
    · exact .inr (if_neg z)
  have hsort : ∀ e i (y : ℝ), (if sort i = e then f i * y else 0) = if inn b i * inn b k = e then f i * y else 0 := fun e i y => by
    --> e i : ℕ;  y : ℝ  ⊢ (if sort i = e then f i * y else 0) = if inn b i * inn b k = e then f i * y else 0
    rcases hs i with z | z <;> simp only [z, zero_mul, ite_self]
  have hnear : ∀ i j (y : ℝ), (if sort i = 2 ∨ ex i * ex j = 1 then 0 else f i / y) = if ex i * ex j = 1 then 0 else f i / y := fun i j y => by
    --> i j : ℕ;  y : ℝ
    --> ⊢ (if sort i = 2 ∨ ex i * ex j = 1 then 0 else f i / y) = if ex i * ex j = 1 then 0 else f i / y
    rcases hs i with z | z
    --> z : f i = 0
    · simp only [z, zero_div, ite_self]
    --> z : sort i = inn b i * inn b k
    · exact if_congr (or_iff_right (by rw [z]; rcases G.bit i with x | x <;> rcases G.bit k with y | y <;> simp [x, y])) rfl rfl
  have hpair : ∀ e p i l, pair e p i l = (if sort i = e then f i * dl b i ^ p else 0) + if i + 1 < l then (if sort (i + 1) = e then f (i + 1) * dl b (i + 1) ^ p else 0) else 0 := fun e p i l => by
    --> e p i l : ℕ
    --> ⊢ pair e p i l = (if sort i = e then f i * dl b i ^ p else 0) + if i + 1 < l then if sort (i + 1) = e then f (i + 1) * dl b (i + 1) ^ p else 0 else 0
    by_cases x : i + 1 < l <;> by_cases y : sort i = e <;> by_cases z : sort (i + 1) = e <;>
      simp only [pair, dp, trim_eq, x, y, z, if_true, if_false, and_self, and_false, false_and, add_zero, zero_add]
  have hfabs : ∀ I, fabs I = ∑ t ∈ range (blk b 0 K' I), |f (bd b K' I + t)| := fun I => by
    --> I : ℕ  ⊢ fabs I = ∑ t ∈ range (blk b 0 K' I), |f (bd b K' I + t)|
    simp only [fabs]; split_ifs with a
    --> a : nu = r ∧ ng ≤ k  ⊢ gabs I = ∑ t ∈ range (blk b 0 K' I), |f (bd b K' I + t)|
    · exact sum_congr rfl fun t _ => by simp only [f]; /-> t : ℕ;  x✝ : t ∈ range (blk b 0 K' I)  ⊢ |g (bd b K' I + t)| = |if bd b K' I + t < ng ∧ k < ng then 0 else if nu = r then g (bd b K' I + t) else if xs (bd b K' I + t) = 0 then 0 else trim (wt b nu (bd b K' I + t) * xs (bd b K' I + t)) (two (big (bd b K' I + t)))| -/ rw [if_neg (by omega), if_pos a.1]
    --> a : ¬(nu = r ∧ ng ≤ k)
    --> ⊢ ∑ t ∈ range (blk b 0 K' I), |f (bd b K' I + t)| = ∑ t ∈ range (blk b 0 K' I), |f (bd b K' I + t)|
    · rfl
  have hpre : ∀ e A p, pre e A p = ∑ I ∈ range A, mom e I p := fun e A p => by
    --> e A p : ℕ  ⊢ pre e A p = ∑ I ∈ range A, mom e I p
    rw [← quad (s := fun A => sum1 e A p) (m := fun I => mom e I p) fun _ => rfl, ← quad (s := fun A => sum2 e A p) (m := fun I => sum1 e I p) (fun _ => rfl) (A / 4)]
  have hor4 : ∀ e J P y, Hor (coef e J) P y 4 (h4 e J P y) := fun e J P y => (Hor.one (h := h1 e J P y) fun _ _ => rfl).four (fun _ _ => rfl) rfl
  have hser : ∀ e J P y, P < 256 → series e J P y = alt (coef e J) P y := fun e J P x h => by
    --> e J P : ℕ;  x : ℝ;  h : P < 256  ⊢ series e J P x = alt (coef e J) P x
    simp -zeta only [series]
    extract_lets -merge y y2 y3 y4 k4 k16 k64 k256
    --> y y2 y3 y4 : ℝ;  k4 k16 k64 k256 : ℕ → ℝ → ℝ  ⊢ k256 0 0 = alt (coef e J) P x
    have : Hor (coef e J) P x 4 k4 := fun p => by
      --> p : ℕ  ⊢ k4 p (tail (coef e J) P x (p + 4)) = tail (coef e J) P x p
      simp only [k4, y4, y3, y2, y, trim_eq]
      --> ⊢ (if P < p + 3 then h4 e J P x p (tail (coef e J) P x (p + 4)) else coef e J p - x * coef e J (p + 1) + x * x * coef e J (p + 2) - x * x * x * coef e J (p + 3) + x * x * x * x * tail (coef e J) P x (p + 4)) = tail (coef e J) P x p
      rw [← hor4 e J P x p]; split_ifs with a; /-> a : P < p + 3  ⊢ h4 e J P x p (tail (coef e J) P x (p + 4)) = h4 e J P x p (tail (coef e J) P x (p + 4)) -/ rfl
      --> a : ¬P < p + 3  ⊢ … = h4 e J P x p (tail (coef e J) P x (p + 4))
      simp only [h4, h1]; simp (disch := omega) only [if_neg]; /-> ⊢ … = coef e J p - x * (coef e J (p + 1) - x * (coef e J (p + 2 * 1) - x * (coef e J (p + 3 * 1) - x * tail (coef e J) P x (p + 4)))) -/ ring
    exact (((this.four (g := k16) (fun _ _ => rfl) (t := 16) rfl).four (g := k64) (fun _ _ => rfl) (t := 64) rfl).four (g := k256) (fun _ _ => rfl) (t := 256) rfl).eq h
  have hor : ∀ e J P z, P < 256 → (if P = 0 then coef e J 0 / z else distant e J P (1 / z)) = 1 / z * alt (coef e J) P (1 / z) := fun e J P z h => by
    --> e J P : ℕ;  z : ℝ;  h : P < 256
    --> ⊢ (if P = 0 then coef e J 0 / z else distant e J P (1 / z)) = 1 / z * alt (coef e J) P (1 / z)
    simp only [distant]; split_ifs with a a
    --> a : P = 0  ⊢ coef e J 0 / z = 1 / z * alt (coef e J) P (1 / z)
    · rw [a, alt, sum_range_one]; /-> ⊢ coef e J 0 / z = 1 / z * (coef e J 0 * (-(1 / z)) ^ 0) -/ ring
    --> a✝ : ¬P = 0;  a : P < 4  ⊢ 1 / z * h4 e J P (1 / z) 0 0 = 1 / z * alt (coef e J) P (1 / z)
    · rw [(hor4 e J P _).eq a]
    --> a✝ : ¬P = 0;  a : ¬P < 4  ⊢ 1 / z * series e J P (1 / z) = 1 / z * alt (coef e J) P (1 / z)
    · rw [hser _ _ _ _ h]
  have key := cross_le G B hk (f := f) (f0 := fun i => wt b nu i * X b nu c i k) (g := g)
    (γ := fun J p => if blk b 9 K' J = 0 then 1 else gam (blk b 9 K' J) (blk b 5 K' J) p)
    (β := fun J => if blk b 9 K' J = 0 then (dl b (bd b K' (top b K' J) - 1) / (dl b (bd b K' J) + dl b k)) ^ blk b 5 K' J else 1 / peak (blk b 9 K' J) (blk b 5 K' J))
    (mom := fun e I p => mom e I (p + 2)) (cf := cf) (coef := coef) (field := field)
    (fun J hJ => by by_cases a : blk b 9 K' J = 0 <;> simp only [a, if_true, if_false]; /-> J : ℕ;  hJ : J < col b 0 (group b k);  a : blk b 9 K' J = 0  ⊢ Accel (fun p => 1) (blk b 5 (group b k) J) (dl b (bd b (group b k) (top b (group b k) J) - 1) / (dl b (bd b (group b k) J) + dl b k)) ((dl b (bd b K' (top b K' J) - 1) / (dl b (bd b K' J) + dl b k)) ^ blk b 5 K' J) -/ exacts [Accel.plain _ _, hγ J hJ a])
    (fun i => by
      --> i : ℕ  ⊢ f i = if i < ng ∧ k < ng then 0 else wt b nu i * X b nu c i k
      refine if_congr Iff.rfl rfl ?_
      --> ⊢ (if nu = r then g i else if xs i = 0 then 0 else trim (wt b nu i * xs i) (two (big i))) = wt b nu i * X b nu c i k
      have : wt b nu i * xs i = if nu = r then 0 else wt b nu i * X b nu c i k := by
        by_cases a : nu = r <;> by_cases z : wt b nu i = 0 <;> simp only [xs, a, z, true_or, or_true, or_self, if_true, if_false, mul_zero, zero_mul]
      split_ifs at this ⊢ with a z
      --> a : nu = r;  this : wt b nu i * xs i = 0  ⊢ g i = wt b nu i * X b nu c i k
      · rw [a, hg]
      --> a : ¬nu = r;  this : wt b nu i * xs i = wt b nu i * X b nu c i k;  z : xs i = 0
      --> ⊢ 0 = wt b nu i * X b nu c i k
      · rw [← this, z, mul_zero]
      --> a : ¬nu = r;  this : wt b nu i * xs i = wt b nu i * X b nu c i k;  z : ¬xs i = 0
      --> ⊢ trim (wt b nu i * xs i) (two (big i)) = wt b nu i * X b nu c i k
      · rw [trim_eq, this])
    (fun e I p => by
      --> e I p : ℕ
      --> ⊢ mom e I (p + 2) = if p ≤ blk b 4 (group b k) I then ∑ t ∈ range (blk b 0 (group b k) I), if inn b (bd b (group b k) I + t) * inn b k = e then f (bd b (group b k) I + t) * dl b (bd b (group b k) I + t) ^ p else 0 else 0
      simp only [mom, Nat.add_sub_cancel, hpair, hsort]
      rw [if_neg (by omega), pairs fun i => if inn b i * inn b k = e then f i * dl b i ^ p else 0])
    (fun e J p => by
      --> e J p : ℕ
      --> ⊢ cf e J p = if blk b 5 (group b k) J < p then 0 else (if blk b 9 K' J = 0 then 1 else gam (blk b 9 K' J) (blk b 5 K' J) p) * if blk b 2 (group b k) J = 1 then ∑ I ∈ range J, mom e I (p + 2) + mom e J (p + 2) / 2 else ∑ I ∈ range (top b (group b k) J), mom e I (p + 2)
      refine if_congr Iff.rfl rfl ?_
      --> ⊢ (if blk b 9 K' J = 0 then raw e J p else gam (blk b 9 K' J) (blk b 5 K' J) p * raw e J p) = …
      by_cases a : blk b 9 K' J = 0 <;> simp only [a, if_true, if_false, one_mul, raw, hpre] <;> rfl)
    (fun e J p => by
      --> e J p : ℕ  ⊢ coef e J p = if e < inn b k then cf 0 J p + cf 1 J p else cf 0 J p
      simp only [coef, trim_eq]; by_cases a : blk b 5 K' J < p
      --> a : blk b 5 K' J < p
      --> ⊢ (if blk b 5 K' J < p then 0 else …) = if e < inn b k then cf 0 J p + cf 1 J p else cf 0 J p
      · simp only [cf, if_pos a, add_zero, ite_self]
      --> a : ¬blk b 5 K' J < p
      --> ⊢ (if blk b 5 K' J < p then 0 else …) = if e < inn b k then cf 0 J p + cf 1 J p else cf 0 J p
      · rw [if_neg a])
    (fun J hJ j => by
      --> J : ℕ;  hJ : J < col b 0 (group b k);  j : ℕ  ⊢ (long)
      simp only [field, hnear, trim_eq, dt, dp, pow_one, hor _ _ (blk b 5 K' J) _ (hP J hJ)]; simp only [K', ex]
      by_cases o : blk b 2 (group b k) J = 1
      --> o : blk b 2 (group b k) J = 1  ⊢ (long)
      · rw [if_pos o, if_pos o, add_zero]
      --> o : ¬blk b 2 (group b k) J = 1  ⊢ (long)
      · rw [if_neg o, if_neg o, add_assoc])
  clear_value field
  have key' : |(H b k fun i j => (net b).b (az - r - c) r c i j k) - cross| ≤ error := by
    refine le_of_eq_of_le ?_ (key.trans_eq (sum_congr rfl fun J _ => ?_))
    --> ⊢ … = |(half (col b 0 (group b k)) (bd b (group b k)) (blk b 0 (group b k)) (blk b 2 (group b k)) fun i j => wt b nu i * X b nu c i k * g j * ker ng (dl b) (inn b) i j k) - ∑ J ∈ range (col b 0 (group b k)), if J = 0 then 0 else ∑ t ∈ range (blk b 0 (group b k) J), g (bd b (group b k) J + t) * field J (bd b (group b k) J + t)|
    · refine congrArg abs (congrArg₂ _ ?_ ?_)
      --> ⊢ … = half (col b 0 (group b k)) (bd b (group b k)) (blk b 0 (group b k)) (blk b 2 (group b k)) …
      · simp only [hg]; /-> ⊢ … = half (col b 0 (group b k)) (bd b (group b k)) (blk b 0 (group b k)) (blk b 2 (group b k)) fun i j => wt b nu i * X b nu c i k * (wt b r j * X b r c j k) * ker ng (dl b) (inn b) i j k -/ rfl
      --> ⊢ cross = …
      · refine sum_congr rfl fun J _ => if_congr Iff.rfl rfl (sum_congr rfl fun t _ => ?_)
        --> J : ℕ;  x✝¹ : J ∈ range (col b 0 (group b k));  t : ℕ;  x✝ : t ∈ range (blk b 0 (group b k) J)
        --> ⊢ (if xr (bd b K' J + t) = 0 then 0 else g (bd b K' J + t) * field J (bd b K' J + t)) = …
        split_ifs with z
        --> z : xr (bd b K' J + t) = 0  ⊢ 0 = g (bd b (group b k) J + t) * field J (bd b (group b k) J + t)
        · exact (mul_eq_zero_of_left (show g (bd b K' J + t) = 0 by rw [hxr, z, mul_zero]) _).symm
        --> z : ¬xr (bd b K' J + t) = 0
        --> ⊢ g (bd b K' J + t) * field J (bd b K' J + t) = g (bd b (group b k) J + t) * field J (bd b (group b k) J + t)
        · rfl
    --> J : ℕ;  x✝ : J ∈ range (col b 0 K')  ⊢ (long)
    · refine if_congr Iff.rfl rfl (congrArg _ ?_)
      rw [hpre, hpre, sum_mul, ← sum_add_distrib]; refine sum_congr rfl fun I _ => ?_
      --> I : ℕ;  x✝ : I ∈ range (top b K' J)  ⊢ (long)
      simp only [mom, hfabs, K', Nat.one_lt_two, Nat.zero_lt_two, if_true, one_ne_zero, if_false]; ring
  rw [abs_le] at key'
  --> key' : -error ≤ … ∧ (H b k fun i j => (net b).b (az - r - c) r c i j k) - cross ≤ error
  clear_value cross error
  split_ifs <;> linarith [key'.1, key'.2]

end Cap
end

/-! # From the checked facts to the two bounds -/
noncomputable section
namespace Cap
open Finset Numerics
open scoped ContDiff

lemma az_le : az ≤ 1 := by norm_num [az]
lemma ng_eq : ng = 2 + az := rfl
lemma ns_eq : ns = 3 + 2 * az := rfl

lemma stars (F : Facts) {s : ℕ} (hs : s < ns) : ∃ η, Star (sm s) 0 (ell s) (s % 2 = 1) (sd s) (sw s) (smass s) η := by
  obtain ⟨m0, l0, -, d0, r0⟩ := F.1 s hs
  --> m0 : 0 < sm s;  l0 : 0 < ell s;  d0 : sd s 0 = 0
  --> r0 : if s % 2 = 1 then rate s 0 = 0 else 0 < rate s 0
  have D := F.2.2.1 s hs
  --> D : ∀ l < sm s, 0 < tM s l ∧ 0 < tK s l ∧ 0 < sw s l ∧ (onM s l + (∑ a ∈ range (sm s), if a = l then 0 else |offM s l a| * tM s a) / tM s l < if l = 0 then smass s else sw s l / sd s l) ∧ onK s l + (∑ a ∈ range (sm s), if a = l then 0 else |offK s l a| * tK s a) / tK s l < sw s l
  exact star_exists (r := rate s) (q := Numerics.sq s) (tM := tM s) (tK := tK s) m0 l0 (fun a h => by rw [Numerics.sq, if_pos h]) r0 d0 (F.2.1 s hs)
    (fun l h => (D l h).1) (fun l h => (D l h).2.1)
    ⟨sc s, ss s, scM s, snu s, sga s, onM s, offM s, offK s, fun a h => by rw [sc, if_pos h]; rfl, fun a h => by simp only [ss, if_pos h]; /-> a : ℕ;  h : a < sm s  ⊢ ((∏ a_1 ∈ range (sm s), (-sd s a - sz s a_1)) / ∏ a_1 ∈ range (sm s), if a_1 = a then 1 else -sd s a + sd s a_1) = (∏ a_1 ∈ range (sm s), (-sd s a - rate s a_1 ^ 2)) / ∏ a_1 ∈ range (sm s), if a_1 = a then 1 else -sd s a + sd s a_1 -/ rfl,
      fun a h => by rw [scM, if_pos h]; rfl, fun a h => by rw [snu, if_pos h]; rfl, fun _ => rfl, fun _ _ => by simp only [offM, tnu, tss, tsd, trim_eq],
      fun _ _ => by simp only [offK, tnu, tss, tsd, trim_eq], fun a h => by rw [onM, if_pos h], fun l h => (D l h).2.2.2.1, fun l h => (D l h).2.2.2.2⟩

lemma grid (F : Facts) {b : ℕ} (hb : b < 2) : Grid (nn b) ng (dl b) (inn b) := by
  obtain ⟨le, h⟩ := F.2.2.2.1 b hb
  --> le : ng ≤ nn b
  --> h : ∀ j < nn b, kind b j < ns ∧ idx b j < sm (kind b j) ∧ pos b (kind b j) (idx b j) = j ∧ (if j < ng then idx b j = 0 ∧ dl b j = 0 else 0 < idx b j ∧ 0 < dl b j) ∧ dl b (j - 1) ≤ dl b j
  refine ⟨le, fun j hj => ?_, fun j hj g => ?_, fun j hj => (h j hj).2.2.2.2, fun j => by rw [inn]; /-> j : ℕ  ⊢ (if 0 < kind b j ∧ 0 < b + idx b j then 1 else 0) = 0 ∨ (if 0 < kind b j ∧ 0 < b + idx b j then 1 else 0) = 1 -/ split_ifs <;> simp⟩
  --> j : ℕ;  hj : j < ng  ⊢ dl b j = 0
  · have := (h j (by omega)).2.2.2.1; rw [if_pos hj] at this; /-> this : idx b j = 0 ∧ dl b j = 0 -/ exact this.2
  --> j : ℕ;  hj : j < nn b;  g : ng ≤ j  ⊢ 0 < dl b j
  · have := (h j hj).2.2.2.1; rw [if_neg (by omega)] at this; /-> this : 0 < idx b j ∧ 0 < dl b j -/ exact this.2

lemma idx_pos (F : Facts) {b j : ℕ} (hb : b < 2) (hj : j < nn b) : idx b j = 0 ↔ j < ng := by
  have := ((F.2.2.2.1 b hb).2 j hj).2.2.2.1
  --> this : if j < ng then idx b j = 0 ∧ dl b j = 0 else 0 < idx b j ∧ 0 < dl b j
  split_ifs at this <;> have := this.1 <;> omega

lemma sw_pos (F : Facts) {b j : ℕ} (hb : b < 2) (hj : j < nn b) : 0 < sw (kind b j) (idx b j) :=
  have h := (F.2.2.2.1 b hb).2 j hj
  (F.2.2.1 _ h.1 _ h.2.1).2.2.1

lemma wt_nonneg (F : Facts) {b : ℕ} (hb : b < 2) (ax j) (hj : j < nn b) : 0 ≤ wt b ax j := by
  have := sw_pos F hb hj; rw [wt]; /-> this : 0 < sw (kind b j) (idx b j)  ⊢ 0 ≤ if kind b j = 0 ∨ kind b j = 1 + b + 2 * ax then sw (kind b j) (idx b j) else 0 -/ positivity

lemma inn_iff (b j) : inn b j = 1 ↔ 0 < kind b j ∧ 0 < b + idx b j := by rw [inn]; /-> ⊢ (if 0 < kind b j ∧ 0 < b + idx b j then 1 else 0) = 1 ↔ 0 < kind b j ∧ 0 < b + idx b j -/ split_ifs with h <;> simp only [h, and_self]

lemma axes (F : Facts) {b ax : ℕ} (hb : b < 2) (hax : ax ≤ az) : ∃ N e, Axis (nn b) (dl b) (wt b ax) (mass b ax) (ell 0 + ell (1 + b + 2 * ax)) N e ∧
    (b = 0 → IsEven (nn b) (inn b · = 1) (ell (1 + b + 2 * ax)) N) ∧ (b = 1 → IsOdd (nn b) (inn b · = 1) (ell (1 + b + 2 * ax)) (pos b (1 + b + 2 * ax) 0) e) := by
  have := ns_eq
  --> this : ns = 3 + 2 * az
  have G := grid F hb
  --> G : Grid (nn b) ng (dl b) (inn b)
  have hp : ∀ s < ns, ¬(s ≠ 0 ∧ s % 2 = b) → ∀ l < sm s, pos b s l < nn b ∧ kind b (pos b s l) = s ∧ idx b (pos b s l) = l :=
    fun s hs p l hl => (F.2.2.2.2.1 b hb s hs l hl).resolve_left p
  have hq : ∀ s, ∀ j < nn b, kind b j = s → idx b j < sm s ∧ pos b s (idx b j) = j ∧ dl b j = sd s (idx b j) := by
    rintro _ j hj rfl; have h := (F.2.2.2.1 b hb).2 j hj; /-> j : ℕ;  hj : j < nn b;  h : kind b j < ns ∧ idx b j < sm (kind b j) ∧ pos b (kind b j) (idx b j) = j ∧ (if j < ng then idx b j = 0 ∧ dl b j = 0 else 0 < idx b j ∧ 0 < dl b j) ∧ dl b (j - 1) ≤ dl b j  ⊢ idx b j < sm (kind b j) ∧ pos b (kind b j) (idx b j) = j ∧ dl b j = sd (kind b j) (idx b j) -/ exact ⟨h.2.1, h.2.2.1, rfl⟩
  generalize hs : 1 + b + 2 * ax = s
  --> s : ℕ;  hs : 1 + b + 2 * ax = s
  --> ⊢ ∃ N e, Axis (nn b) (dl b) (wt b ax) (mass b ax) (ell 0 + ell s) N e ∧ (b = 0 → IsEven (nn b) (fun x => inn b x = 1) (ell s) N) ∧ (b = 1 → IsOdd (nn b) (fun x => inn b x = 1) (ell s) (pos b s 0) e)
  have s0 : 0 < ns := by omega
  have s1 : s < ns := by omega
  obtain ⟨o, O⟩ := stars F s0
  --> o : ℕ → ℝ → ℝ;  O : Star (sm 0) 0 (ell 0) (0 % 2 = 1) (sd 0) (sw 0) (smass 0) o
  obtain ⟨i, I⟩ := stars F s1
  --> i : ℕ → ℝ → ℝ;  I : Star (sm s) 0 (ell s) (s % 2 = 1) (sd s) (sw s) (smass s) i
  rw [show (0 % 2 = 1) = False by simp] at O
  --> O : Star (sm 0) 0 (ell 0) False (sd 0) (sw 0) (smass 0) o
  have po := hp 0 s0 (by omega)
  --> po : ∀ l < sm 0, pos b 0 l < nn b ∧ kind b (pos b 0 l) = 0 ∧ idx b (pos b 0 l) = l
  have pi := hp s s1 (by omega)
  --> pi : ∀ l < sm s, pos b s l < nn b ∧ kind b (pos b s l) = s ∧ idx b (pos b s l) = l
  have go := po 0 (F.1 0 s0).1
  --> go : pos b 0 0 < nn b ∧ kind b (pos b 0 0) = 0 ∧ idx b (pos b 0 0) = 0
  have gi := pi 0 (F.1 s s1).1
  --> gi : pos b s 0 < nn b ∧ kind b (pos b s 0) = s ∧ idx b (pos b s 0) = 0
  obtain ⟨N, e, A, ev, od⟩ := axis_exists (O.spread (F.1 0 s0).1 (kind b · = 0) (hq 0) po) (I.spread (F.1 s s1).1 (kind b · = s) (hq s) pi)
    (F.1 s s1).2.1 (F.1 0 s0).2.1 go.1 gi.1 (G.zero _ ((idx_pos F hb go.1).1 go.2.2)) (G.zero _ ((idx_pos F hb gi.1).1 gi.2.2)) fun p j hj z => by
      --> p : s % 2 = 1;  j : ℕ;  hj : j < nn b;  z : dl b j = 0
      --> ⊢ (if kind b j = s then i (idx b j) else 0) = 0
      rw [(idx_pos F hb hj).2 (not_le.1 fun a => (G.pos j hj a).ne' z), show i 0 = 0 from funext (I.neu p), ite_self]
  --> N e : ℕ → ℝ → ℝ
  --> A : Axis (nn b) (dl b) (fun j => (if kind b j = 0 then sw 0 (idx b j) else 0) + if kind b j = s then sw s (idx b j) else 0) (smass 0 + smass s) (ell 0 + ell s) N e
  --> ev : s % 2 = 1 → IsEven (nn b) (fun j => (if kind b j = s then i (idx b j) else 0) ≠ 0 ∧ dl b j ≠ 0) (ell s) N
  --> od : ¬s % 2 = 1 → IsOdd (nn b) (fun j => (if kind b j = 0 then o (idx b j) else 0) = 0) (ell s) (pos b s 0) e
  refine ⟨N, e, ?_, fun p x hx => (ev (by omega) x hx).imp_right fun h j hj a => h j hj fun q => a ?_, fun p j hj a => od (by omega) j hj (if_neg ?_)⟩
  --> ⊢ Axis (nn b) (dl b) (wt b ax) (mass b ax) (ell 0 + ell s) N e
  · rw [mass, hs]; convert A using 1
    --> ⊢ wt b ax = fun j => (if kind b j = 0 then sw 0 (idx b j) else 0) + if kind b j = s then sw s (idx b j) else 0
    ext j; rw [wt, hs]
    --> j : ℕ  ⊢ (if kind b j = 0 ∨ kind b j = s then sw (kind b j) (idx b j) else 0) = …
    by_cases p : kind b j = 0
    --> p : kind b j = 0
    · rw [if_pos (.inl p), if_pos p, if_neg (by omega), p, add_zero]
    --> p : ¬kind b j = 0
    by_cases q : kind b j = s
    --> q : kind b j = s
    · rw [if_pos (.inr q), if_neg p, if_pos q, q, zero_add]
    --> q : ¬kind b j = s
    · simp [p, q]
  --> p : b = 1;  j : ℕ;  hj : j < nn b;  a : (fun x => inn b x = 1) j  ⊢ ¬kind b j = 0
  · exact ((inn_iff b j).1 a).1.ne'
  --> p : b = 0;  x : ℝ;  hx : |x| ≤ ell s
  --> h : ∀ j < nn b, ¬(fun j => (if kind b j = s then i (idx b j) else 0) ≠ 0 ∧ dl b j ≠ 0) j → N j x = 0
  --> j : ℕ;  hj : j < nn b;  a : ¬(fun x => inn b x = 1) j
  --> q : (fun j => (if kind b j = s then i (idx b j) else 0) ≠ 0 ∧ dl b j ≠ 0) j
  --> ⊢ (fun x => inn b x = 1) j
  · have h1 : kind b j = s := by_contra fun c => q.1 (if_neg c)
    have h2 : idx b j ≠ 0 := fun c => q.2 (G.zero j ((idx_pos F hb hj).1 c))
    exact (inn_iff b j).2 (by omega)

lemma ct0 (c k) : ct 0 c k = wt 0 c k / dl 0 k := by rw [ct, if_neg zero_ne_one]; /-> ⊢ (if dl 0 k = 0 then 0 else wt 0 c k / dl 0 k) = wt 0 c k / dl 0 k -/ split_ifs with h <;> simp [h]
lemma ct1 (c k) : ct 1 c k = wt 1 c k := by rw [ct, if_pos rfl]
lemma line1 (c k) : line 1 c k = 0 := by rw [line, if_pos (.inl rfl)]

lemma X_symm (b r c j k) : X b r c j k + line b c k = X b c r k j + line b r j := by
  rw [X, X]; split_ifs with p q q
  --> p : k < j ∨ j = k ∧ c ≤ r;  q : j < k ∨ k = j ∧ r ≤ c
  --> ⊢ ent b r c j k + line b c k = ent b c r k j + line b r j
  · obtain ⟨rfl, rfl⟩ : j = k ∧ r = c := by omega
    --> ⊢ ent b r r j j + line b r j = ent b r r j j + line b r j
    rfl
  --> p : k < j ∨ j = k ∧ c ≤ r;  q : ¬(j < k ∨ k = j ∧ r ≤ c)
  --> ⊢ ent b r c j k + line b c k = ent b r c j k + (line b c k - line b r j) + line b r j
  · ring
  --> p : ¬(k < j ∨ j = k ∧ c ≤ r);  q : j < k ∨ k = j ∧ r ≤ c
  --> ⊢ ent b c r k j + (line b r j - line b c k) + line b c k = ent b c r k j + line b r j
  · ring
  --> p : ¬(k < j ∨ j = k ∧ c ≤ r);  q : ¬(j < k ∨ k = j ∧ r ≤ c)
  --> ⊢ ent b c r k j + (line b r j - line b c k) + line b c k = ent b r c j k + (line b c k - line b r j) + line b r j
  · omega

lemma bulk_le (F : Facts) {b : ℕ} (hb : b < 2) : (net b).total (if b = 1 then 1 / 2 else 1) (if b = 1 then 1 else -1) ≤ bulk b := by
  have G := grid F hb
  --> G : Grid (nn b) ng (dl b) (inn b)
  have := az_le
  --> this : az ≤ 1
  have gr : ∀ k < nn b, group b k < 2 * ((nn b + 15) / 16) := fun k hk => by have := G.bit k; rw [group]; /-> k : ℕ;  hk : k < nn b;  this : inn b k = 0 ∨ inn b k = 1  ⊢ 2 * (k / 16) + inn b k < 2 * ((nn b + 15) / 16) -/ omega
  refine ((net b).total_le (H := H b) (sh := fun r c => share b (r + 2 * c)) (fun k (hk : k < nn b) f g h => ?_) fun ν r c (e : _ = az) k (hk : k < nn b) => ?_).trans_eq ?_
  --> k : ℕ;  hk : k < nn b;  f g : ℕ → ℕ → ℝ;  h : ∀ (i j : ℕ), g i j = f j i
  --> ⊢ H b k f + H b k g = ∑ j ∈ range (net b).n, ∑ i ∈ range (net b).n, f i j
  · rw [H, half_add (bd := bd b (group b k)) (len := blk b 0 (group b k)) (fun _ => rfl) _ _ h, (F.2.2.2.2.2.2.1 b hb (group b k) (gr k hk)).2.1]; /-> ⊢ ∑ j ∈ range (nn b), ∑ i ∈ range (nn b), f i j = ∑ j ∈ range (net b).n, ∑ i ∈ range (net b).n, f i j -/ rfl
  swap; /-> ⊢ 2 * ∑ k ∈ range (net b).n, (share b (0 + 2 * 0) k + share b ((net b).az + 2 * 0) k + share b (0 + 2 * (net b).az) k) = bulk b -/ simp only [bulk, net, mul_zero, add_zero, zero_add]
  --> ν r c : ℕ;  e : ν + r + c = az;  k : ℕ;  hk : k < nn b
  --> ⊢ (if b = 1 then 1 / 2 else 1) * (∑ j ∈ range k, ((net b).a ν r c j k + (net b).a ν c r k j) + (net b).a ν r c k k) + (2 * if b = 1 then 1 else -1) * ((net b).C c k * H b k fun i j => (net b).b ν r c i j k) ≤ share b (r + 2 * c) k
  obtain ⟨b1, b2, b3⟩ := F.2.2.2.2.2.2.1 b hb (group b k) (gr k hk)
  --> b1 : bd b (group b k) 1 = ng;  b2 : bd b (group b k) (col b 0 (group b k)) = nn b
  obtain ⟨c1, c2⟩ := F.2.2.2.2.2.1
  --> c1 : size 11 ≤ 256;  c2 : ∀ a < 64, 0 < theta a ∧ ∀ n < size 11, ∀ q < n + 1, 0 < cheb a n q
  have key := column_le G e hk ⟨fun _ => rfl, b1, b2, fun J h => (b3 J h).1, fun J h => by rw [top, if_pos h], fun J h => by rw [top, if_neg h]; /-> J : ℕ;  h : blk b 2 (group b k) J ≠ 1  ⊢ J - blk b 1 (group b k) J ≤ J -/ omega,
    fun J h => (b3 J h).2.1, fun J h => (b3 J h).2.2.2.2.2⟩ (fun J h ne => by
      --> J : ℕ;  h : J < col b 0 (group b k);  ne : blk b 9 (group b k) J ≠ 0
      --> ⊢ Accel (gam (blk b 9 (group b k) J) (blk b 5 (group b k) J)) (blk b 5 (group b k) J) (dl b (bd b (group b k) (top b (group b k) J) - 1) / (dl b (bd b (group b k) J) + dl b k)) (1 / peak (blk b 9 (group b k) J) (blk b 5 (group b k) J))
      obtain ⟨l0, -, lt, a, le, -⟩ := b3 J h
      --> l0 : 0 < blk b 0 (group b k) J;  lt : blk b 5 (group b k) J < size 11;  a : blk b 9 (group b k) J < 64
      --> le : blk b 9 (group b k) J = 0 ∨ dl b (bd b (group b k) (top b (group b k) J) - 1) ≤ theta (blk b 9 (group b k) J) * (dl b (bd b (group b k) J) + dl b (16 * (group b k / 2)))
      obtain ⟨t0, cp⟩ := c2 _ a
      --> t0 : 0 < theta (blk b 9 (group b k) J)
      --> cp : ∀ n < size 11, ∀ q < n + 1, 0 < cheb (blk b 9 (group b k) J) n q
      have : bd b (group b k) J < nn b := b2 ▸ sum_lt_sum_of_subset (range_mono h.le) (mem_range.2 h) notMem_range_self l0 fun _ _ _ => Nat.zero_le _
      refine cheb_accel t0 (cp _ lt) (div_le_of_le_mul₀ (add_nonneg (G.nonneg this) (G.nonneg hk)) t0.le ((le.resolve_left ne).trans ?_))
      --> ⊢ theta (blk b 9 (group b k) J) * (dl b (bd b (group b k) J) + dl b (16 * (group b k / 2))) ≤ theta (blk b 9 (group b k) J) * …
      gcongr; exact G.mono (by have := G.bit k; rw [group]; omega) hk) (fun J h => (b3 J h).2.2.1.trans_le c1) (wt_nonneg F hb)
    (fun i hi p => by rw [wout, if_neg p, wt]; split_ifs; /-> i : ℕ;  hi : i < nn b;  p : inn b i ≠ 1;  h✝ : kind b i = 0 ∨ kind b i = 1 + b + 2 * ν  ⊢ sw (kind b i) (idx b i) ≤ sw (kind b i) (idx b i) -/ exacts [le_rfl, (sw_pos F hb hi).le])
    (fun i hi => by have := sw_pos F hb hi; rw [wout]; /-> i : ℕ;  hi : i < nn b;  this : 0 < sw (kind b i) (idx b i)  ⊢ 0 ≤ if inn b i = 1 then 0 else sw (kind b i) (idx b i) -/ positivity)
  have c0 : 0 ≤ ct b c k := by have := wt_nonneg F hb c k hk; have := G.nonneg hk; rw [ct]; /-> this✝ : 0 ≤ wt b c k;  this : 0 ≤ dl b k  ⊢ 0 ≤ if b = 1 then wt b c k else if dl b k = 0 then 0 else wt b c k / dl b k -/ positivity
  refine le_of_eq_of_le ?_ ((mul_le_mul_of_nonneg_left key c0).trans_eq ?_)
  swap
  --> ⊢ ct b c k * column b r c k = share b (r + 2 * c) k
  · rw [share, show (r + 2 * c) / 2 = c by omega, show (r + 2 * c) % 2 = r by omega]; split_ifs with p
    --> p : nn b ≤ k ∨ ct b c k = 0  ⊢ ct b c k * column b r c k = 0
    · rw [p.resolve_left (by omega), zero_mul]
    --> p : ¬(nn b ≤ k ∨ ct b c k = 0)  ⊢ ct b c k * column b r c k = ct b c k * column b r c k
    · rfl
  rw [mul_add (ct b c k)]; congr 1; swap; simp only [net]; /-> ⊢ (2 * if b = 1 then 1 else -1) * (ct b c k * H b k fun i j => { n := nn b, ng := ng, az := az, δ := dl b, M := mass b, inn := inn b, W := wt b, C := ct b, L := line b, X := X b }.b ν r c i j k) = ct b c k * (2 * ((if b = 1 then 1 else -1) * H b k fun i j => { n := nn b, ng := ng, az := az, δ := dl b, M := mass b, inn := inn b, W := wt b, C := ct b, L := line b, X := X b }.b ν r c i j k)) -/ ring
  --> ⊢ … = ct b c k * ∑ j ∈ range (k + 1), (mass b ν + ∑ i ∈ range (nn b), wt b ν i * ker ng (dl b) (inn b) i j k) * if b = 1 then if j < k then wt b r j * X b r c j k ^ 2 else wt b r j * X b r c j k ^ 2 / 2 else if j < k then wt b r j * X b r c j k ^ 2 + dl b k * (wt b r j / dl b j) * (X b r c j k + (line b c k - line b r j)) ^ 2 else wt b r j * X b r c j k ^ 2
  rw [sum_range_succ, mul_add, mul_add (ct b c k), mul_sum, mul_sum]; congr 1
  · refine sum_congr rfl fun j hj => ?_
    --> j : ℕ;  hj : j ∈ range k  ⊢ (if b = 1 then 1 / 2 else 1) * … = ct b c k * (… * …)
    rw [mem_range] at hj
    --> hj : j < k
    simp only [Net.a, Net.κ, net, if_pos hj, ker23 _ _ _ _ j k]
    --> ⊢ (if b = 1 then 1 / 2 else 1) * (ct b c k * wt b r j * X b r c j k ^ 2 * … + ct b r j * wt b c k * X b c r k j ^ 2 * (mass b ν + ∑ i ∈ range (nn b), wt b ν i * ker ng (dl b) (inn b) i j k)) = ct b c k * ((mass b ν + ∑ i ∈ range (nn b), wt b ν i * ker ng (dl b) (inn b) i j k) * if b = 1 then wt b r j * X b r c j k ^ 2 else …)
    rw [show X b c r k j = X b r c j k + (line b c k - line b r j) by linarith [X_symm b r c j k]]
    --> ⊢ (if b = 1 then 1 / 2 else 1) * (… + ct b r j * wt b c k * … * (mass b ν + ∑ i ∈ range (nn b), wt b ν i * ker ng (dl b) (inn b) i j k)) = ct b c k * ((mass b ν + ∑ i ∈ range (nn b), wt b ν i * ker ng (dl b) (inn b) i j k) * if b = 1 then wt b r j * X b r c j k ^ 2 else wt b r j * X b r c j k ^ 2 + dl b k * (wt b r j / dl b j) * (X b r c j k + (line b c k - line b r j)) ^ 2)
    obtain rfl | rfl : b = 0 ∨ b = 1 := by omega
    · simp only [zero_ne_one, if_false, ct0]
      by_cases g : k < ng
      --> g : k < ng  ⊢ (long)
      · simp [G.zero k g, G.zero j (by omega)]
      --> g : ¬k < ng  ⊢ (long)
      · have := G.pos k hk (by omega); /-> this : 0 < dl 0 k  ⊢ (long) -/ field_simp
    · simp only [if_true, ct1, line1]; /-> ⊢ 1 / 2 * (wt 1 c k * wt 1 r j * X 1 r c j k ^ 2 * (mass 1 ν + ∑ i ∈ range (nn 1), wt 1 ν i * ker ng (dl 1) (inn 1) i j k) + wt 1 r j * wt 1 c k * (X 1 r c j k + (0 - 0)) ^ 2 * (mass 1 ν + ∑ i ∈ range (nn 1), wt 1 ν i * ker ng (dl 1) (inn 1) i j k)) = wt 1 c k * ((mass 1 ν + ∑ i ∈ range (nn 1), wt 1 ν i * ker ng (dl 1) (inn 1) i j k) * (wt 1 r j * X 1 r c j k ^ 2)) -/ ring
  --> ⊢ (if b = 1 then 1 / 2 else 1) * (net b).a ν r c k k = ct b c k * ((mass b ν + ∑ i ∈ range (nn b), wt b ν i * ker ng (dl b) (inn b) i k k) * if b = 1 then if k < k then wt b r k * X b r c k k ^ 2 else wt b r k * X b r c k k ^ 2 / 2 else if k < k then wt b r k * X b r c k k ^ 2 + dl b k * (wt b r k / dl b k) * (X b r c k k + (line b c k - line b r k)) ^ 2 else wt b r k * X b r c k k ^ 2)
  · simp only [Net.a, Net.κ, net, lt_irrefl, if_false]; /-> ⊢ (if b = 1 then 1 / 2 else 1) * (ct b c k * wt b r k * X b r c k k ^ 2 * …) = ct b c k * ((mass b ν + ∑ i ∈ range (nn b), wt b ν i * ker ng (dl b) (inn b) i k k) * if b = 1 then wt b r k * X b r c k k ^ 2 / 2 else wt b r k * X b r c k k ^ 2) -/ split_ifs <;> ring

theorem upper_bound (F : Facts) {U : ℝ} (hU : upper < U) (hz : height / 2 ≤ ell (1 + 0 + 2 * az)) : ¬Claim U := by
  obtain ⟨N, e, A, eA, -⟩ := axes F Nat.zero_lt_two az.zero_le
  --> N e : ℕ → ℝ → ℝ;  A : Axis (nn 0) (dl 0) (wt 0 0) (mass 0 0) (ell 0 + ell (1 + 0 + 2 * 0)) N e
  --> eA : 0 = 0 → IsEven (nn 0) (fun x => inn 0 x = 1) (ell (1 + 0 + 2 * 0)) N
  obtain ⟨N', e', Z, eZ, -⟩ := axes F Nat.zero_lt_two le_rfl
  --> N' e' : ℕ → ℝ → ℝ;  Z : Axis (nn 0) (dl 0) (wt 0 az) (mass 0 az) (ell 0 + ell (1 + 0 + 2 * az)) N' e'
  --> eZ : 0 = 0 → IsEven (nn 0) (fun x => inn 0 x = 1) (ell (1 + 0 + 2 * az)) N'
  have L0 : ∀ c, ∀ k < ng, line 0 c k = 0 := fun c k h => by rw [line, if_pos (.inr h)]
  have L1 : ∀ c, ∀ k < nn 0, inn 0 k = 1 → line 0 c k = 1 := fun c k hk h => by
    --> c k : ℕ;  hk : k < nn 0;  h : inn 0 k = 1  ⊢ line 0 c k = 1
    have := (inn_iff 0 k).1 h; have := idx_pos F Nat.zero_lt_two hk; /-> this✝ : 0 < kind 0 k ∧ 0 < 0 + idx 0 k;  this : idx 0 k = 0 ↔ k < ng -/ rw [line, if_neg (by omega), if_pos h]
  obtain ⟨φ, s, c, one, le⟩ := (net 0).upper (grid F Nat.zero_lt_two) ct0 (fun r c j k _ => X_symm 0 r c j k) L0
    (fun r c j k (h : k < ng) => by
      --> r c j k : ℕ;  h : k < ng  ⊢ (net 0).X r c j k = 0
      show X 0 r c j k = 0
      rw [X]; split_ifs
      --> h✝ : k < j ∨ j = k ∧ c ≤ r  ⊢ ent 0 r c j k = 0
      · rw [ent, if_pos ⟨rfl, .inl h⟩]
      --> h✝ : ¬(k < j ∨ j = k ∧ c ≤ r)  ⊢ ent 0 c r k j + (line 0 r j - line 0 c k) = 0
      · rw [ent, if_pos ⟨rfl, .inl (by omega)⟩, L0 _ _ h, L0 _ j (by omega)]; simp) L1
    (fun r c j hj k hk (a : inn 0 j = 1) (b : inn 0 k = 1) => by
      --> r c j : ℕ;  hj : j < (net 0).n;  k : ℕ;  hk : k < (net 0).n;  a : inn 0 j = 1;  b : inn 0 k = 1
      --> ⊢ (net 0).X r c j k = 0
      show X 0 r c j k = 0
      simp [X, ent, a, b, L1 _ j hj a, L1 _ k hk b]) A Z (eA rfl) (eZ rfl)
  --> φ : Space → ℝ;  s : ContDiff ℝ ∞ φ;  c : HasCompactSupport φ
  --> one : ∀ x ∈ box (ell (1 + 0 + 2 * 0)) (ell (1 + 0 + 2 * 0)) (ell (1 + 0 + 2 * az)), φ x = 1
  --> le : ∫ (x : Space), gradSq φ x ≤ 8 * ((net 0).total 1 (-1) + (2 * (net 0).M 0 * (net 0).M (net 0).az * ∑ j ∈ range (net 0).n, (net 0).W 0 j * ((net 0).L 0 j - 1) ^ 2 + (net 0).M 0 * (net 0).M 0 * ∑ j ∈ range (net 0).n, (net 0).W (net 0).az j * ((net 0).L (net 0).az j - 1) ^ 2))
  intro C
  --> C : Claim U  ⊢ False
  have h1 : ell (1 + 0 + 2 * 0) = 1 / 2 := by norm_num [ell]
  have h2 := C φ s c fun x hx => one x (h1 ▸ ⟨hx.1, hx.2.1, hx.2.2.trans hz⟩)
  --> h2 : U / 2 ≤ (∫ (x : Space), gradSq φ x) / (8 * Real.pi)
  have h3 := bulk_le F Nat.zero_lt_two
  --> h3 : (net 0).total (if 0 = 1 then 1 / 2 else 1) (if 0 = 1 then 1 else -1) ≤ bulk 0
  simp only [zero_ne_one, if_false] at h3
  --> h3 : (net 0).total 1 (-1) ≤ bulk 0
  rw [upper, div_lt_iff₀ Real.pi_pos] at hU
  --> hU : 2 * (bulk 0 + (2 * mass 0 0 * mass 0 az * edge 0 + mass 0 0 * mass 0 0 * edge az)) < U * Real.pi
  rw [le_div_iff₀ (by positivity)] at h2
  --> h2 : U / 2 * (8 * Real.pi) ≤ ∫ (x : Space), gradSq φ x
  change _ ≤ 8 * (_ + (2 * mass 0 0 * mass 0 az * edge 0 + mass 0 0 * mass 0 0 * edge az)) at le
  --> le : ∫ (x : Space), gradSq φ x ≤ 8 * ((net 0).total 1 (-1) + (2 * mass 0 0 * mass 0 az * edge 0 + mass 0 0 * mass 0 0 * edge az))
  linarith

theorem lower_bound (F : Facts) {L : ℝ} (hL : L ≤ ((48 ^ 2 : ℕ) : ℝ) / (4 * Real.pi * root ^ 2)) (hl : ell (1 + 1 + 2 * az) = lz)
    (h0 : 0 ≤ height) (hz : plate = 0 → lz ≤ height / 2) : Claim L := by
  intro φ s c one
  --> φ : Space → ℝ;  s : ContDiff ℝ ∞ φ;  c : HasCompactSupport φ;  one : ∀ x ∈ solid, φ x = 1
  --> ⊢ L / 2 ≤ (∫ (x : Space), gradSq φ x) / (8 * Real.pi)
  obtain ⟨N, e, A, -, oA⟩ := axes F Nat.one_lt_two az.zero_le
  --> N e : ℕ → ℝ → ℝ;  A : Axis (nn 1) (dl 1) (wt 1 0) (mass 1 0) (ell 0 + ell (1 + 1 + 2 * 0)) N e
  --> oA : 1 = 1 → IsOdd (nn 1) (fun x => inn 1 x = 1) (ell (1 + 1 + 2 * 0)) (pos 1 (1 + 1 + 2 * 0) 0) e
  obtain ⟨N', e', Z, -, oZ⟩ := axes F Nat.one_lt_two le_rfl
  --> N' e' : ℕ → ℝ → ℝ;  Z : Axis (nn 1) (dl 1) (wt 1 az) (mass 1 az) (ell 0 + ell (1 + 1 + 2 * az)) N' e'
  --> oZ : 1 = 1 → IsOdd (nn 1) (fun x => inn 1 x = 1) (ell (1 + 1 + 2 * az)) (pos 1 (1 + 1 + 2 * az) 0) e'
  obtain ⟨⟨-, p1, p2, six⟩, z, rp, -⟩ := F.2.2.2.2.2.2.2
  --> p1 : pos 1 2 0 = 1;  p2 : pos 1 (2 + 2 * az) 0 = 1 + az;  six : source 1 1 (1 + az) = 6
  --> z : ∀ i < ng, ∀ j < ng, ∀ k < ng, i + j + k = 0 ∨ inn 1 i = 1 ∧ inn 1 j = 1 ∧ inn 1 k = 1 ∨ charge i j k = 0
  --> rp : 0 < root
  have := ns_eq
  --> this : ns = 3 + 2 * az
  have gr : ∀ s < ns, 0 < s → s % 2 = 0 → pos 1 s 0 < nn 1 ∧ inn 1 (pos 1 s 0) = 1 := fun s hs a b => by
    --> s : ℕ;  hs : s < ns;  a : 0 < s;  b : s % 2 = 0  ⊢ pos 1 s 0 < nn 1 ∧ inn 1 (pos 1 s 0) = 1
    have := F.2.2.2.2.1 1 Nat.one_lt_two s hs 0 (F.1 s hs).1
    --> this : s ≠ 0 ∧ s % 2 = 1 ∨ pos 1 s 0 < nn 1 ∧ kind 1 (pos 1 s 0) = s ∧ idx 1 (pos 1 s 0) = 0
    rw [inn_iff]; /-> ⊢ pos 1 s 0 < nn 1 ∧ 0 < kind 1 (pos 1 s 0) ∧ 0 < 1 + idx 1 (pos 1 s 0) -/ omega
  have g1 := gr (1 + 1 + 2 * 0) (by omega) (by omega) rfl
  --> g1 : pos 1 (1 + 1 + 2 * 0) 0 < nn 1 ∧ inn 1 (pos 1 (1 + 1 + 2 * 0) 0) = 1
  have g2 := gr (1 + 1 + 2 * az) (by omega) (by omega) (by omega)
  --> g2 : pos 1 (1 + 1 + 2 * az) 0 < nn 1 ∧ inn 1 (pos 1 (1 + 1 + 2 * az) 0) = 1
  have h1 : ell (1 + 1 + 2 * 0) = 1 / 2 := by norm_num [ell]
  have l0 := (F.1 0 (by omega)).2.1
  --> l0 : 0 < ell 0
  have l1 : 0 < lz := hl ▸ (F.1 (1 + 1 + 2 * az) (by omega)).2.1
  have key := (net 1).lower (grid F Nat.one_lt_two) ct1 (fun r c j k _ => by have := X_symm 1 r c j k; rwa [line1, line1, add_zero, add_zero] at this) A Z (oA rfl) (oZ rfl)
    g1.1 g2.1 g1.2 g2.2 z (L := ell 0 + 1 / 2 + lz) (C := if plate = 0 then 0 else 4 * lz ^ 2) (by positivity) (by linarith) (by linarith) (by positivity) s c (by
      --> ⊢ ∫ (x : Space) in box (ell (1 + 1 + 2 * 0)) (ell (1 + 1 + 2 * 0)) (ell (1 + 1 + 2 * az)), (φ x - 1) ^ 2 ≤ (if plate = 0 then 0 else 4 * lz ^ 2) * ∫ (x : Space), gradSq φ x
      rw [h1, hl]; split_ifs with p
      --> p : plate = 0
      --> ⊢ ∫ (x : Space) in box (1 / 2) (1 / 2) lz, (φ x - 1) ^ 2 ≤ 0 * ∫ (x : Space), gradSq φ x
      · rw [zero_mul, setIntegral_eq_zero_of_forall_eq_zero fun x hx => by simp [one x ⟨hx.1, hx.2.1, hx.2.2.trans (hz p)⟩]]
      --> p : ¬plate = 0
      --> ⊢ ∫ (x : Space) in box (1 / 2) (1 / 2) lz, (φ x - 1) ^ 2 ≤ 4 * lz ^ 2 * ∫ (x : Space), gradSq φ x
      · exact poincare s c l1.le fun x hx => one x ⟨hx.1, hx.2.1, by linarith [hx.2.2]⟩)
  --> key : 8 * (net 1).src (pos 1 (1 + 1 + 2 * 0) 0) (pos 1 (1 + 1 + 2 * 0) 0) (pos 1 (1 + 1 + 2 * az) 0) ≤ (√(8 * ((net 1).total (1 / 2) 1 + (net 1).extra)) + √(11 * (ell 0 + 1 / 2 + lz) ^ 2 * (8 * (net 1).chg 0 0 0)) + √((if plate = 0 then 0 else 4 * lz ^ 2) * (8 * S3 (net 1).n fun i j k => if (net 1).inn i = 1 ∧ (net 1).inn j = 1 ∧ (net 1).inn k = 1 then (net 1).chg i j k else 0))) * √(∫ (x : Space), gradSq φ x)
  have h3 := bulk_le F Nat.one_lt_two
  --> h3 : (net 1).total (if 1 = 1 then 1 / 2 else 1) (if 1 = 1 then 1 else -1) ≤ bulk 1
  simp only [if_true] at h3
  --> h3 : (net 1).total (1 / 2) 1 ≤ bulk 1
  have h4 : 48 ≤ root * √(∫ x, gradSq φ x) := by
    refine le_of_eq_of_le ?_ (key.trans (mul_le_mul_of_nonneg_right (add_le_add (add_le_add (Real.sqrt_le_sqrt ?_) le_rfl) (Real.sqrt_le_sqrt ?_)) (Real.sqrt_nonneg _)))
    --> ⊢ 48 = 8 * (net 1).src (pos 1 (1 + 1 + 2 * 0) 0) (pos 1 (1 + 1 + 2 * 0) 0) (pos 1 (1 + 1 + 2 * az) 0)
    · show _ = 8 * source (pos 1 2 0) (pos 1 2 0) (pos 1 (2 + 2 * az) 0)
      --> ⊢ 48 = 8 * source (pos 1 2 0) (pos 1 2 0) (pos 1 (2 + 2 * az) 0)
      rw [p1, p2, six]; /-> ⊢ 48 = 8 * 6 -/ norm_num
    --> ⊢ 8 * ((net 1).total (1 / 2) 1 + (net 1).extra) ≤ 8 * flux
    · exact mul_le_mul_of_nonneg_left (add_le_add h3 le_rfl) (by norm_num)
    --> ⊢ (if plate = 0 then 0 else 4 * lz ^ 2) * (8 * S3 (net 1).n fun i j k => if (net 1).inn i = 1 ∧ (net 1).inn j = 1 ∧ (net 1).inn k = 1 then (net 1).chg i j k else 0) ≤ slab
    rw [slab]; split_ifs
    --> h✝ : plate = 0
    --> ⊢ 0 * (8 * S3 (net 1).n fun i j k => if (net 1).inn i = 1 ∧ (net 1).inn j = 1 ∧ (net 1).inn k = 1 then (net 1).chg i j k else 0) ≤ 0
    · rw [zero_mul]
    --> h✝ : ¬plate = 0
    --> ⊢ 4 * lz ^ 2 * … ≤ 4 * lz ^ 2 * (8 * ∑ i ∈ range (nn 1), ∑ k ∈ range (nn 1), if inn 1 k ≠ 1 ∨ wt 1 az k = 0 then 0 else ∑ j ∈ range (nn 1), if inn 1 i = 1 ∧ inn 1 j = 1 then charge i j k else 0)
    apply le_of_eq; congr 2
    --> ⊢ (S3 (net 1).n …) = …
    refine sum_congr rfl fun i _ => sum_comm.trans (sum_congr rfl fun k _ => ?_)
    --> i : ℕ;  x✝¹ : i ∈ range (nn 1);  k : ℕ;  x✝ : k ∈ range (nn 1)
    --> ⊢ ∑ x ∈ range (net 1).n, (fun i j k => …) i x k = …
    change (∑ j ∈ range (nn 1), if inn 1 i = 1 ∧ inn 1 j = 1 ∧ inn 1 k = 1 then charge i j k else 0) = _
    --> ⊢ (∑ j ∈ range (nn 1), if inn 1 i = 1 ∧ inn 1 j = 1 ∧ inn 1 k = 1 then charge i j k else 0) = …
    by_cases a : inn 1 k = 1
    --> a : inn 1 k = 1
    · by_cases b : wt 1 az k = 0
      --> b : wt 1 az k = 0
      · simp [b, charge]
      --> b : ¬wt 1 az k = 0
      · simp [a, b]
    --> a : ¬inn 1 k = 1
    · simp [a]
  have h5 := pow_le_pow_left₀ (by norm_num) h4 2
  --> h5 : 48 ^ 2 ≤ (root * √(∫ (x : Space), gradSq φ x)) ^ 2
  rw [mul_pow, Real.sq_sqrt (energy_nonneg φ)] at h5
  --> h5 : 48 ^ 2 ≤ root ^ 2 * ∫ (x : Space), gradSq φ x
  rw [le_div_iff₀ (by positivity)] at hL ⊢
  --> hL : L * (4 * Real.pi * root ^ 2) ≤ ↑(48 ^ 2)  ⊢ L / 2 * (8 * Real.pi) ≤ ∫ (x : Space), gradSq φ x
  refine le_of_mul_le_mul_left ?_ (pow_pos rp 2)
  --> ⊢ root ^ 2 * (L / 2 * (8 * Real.pi)) ≤ root ^ 2 * ∫ (x : Space), gradSq φ x
  norm_num at hL h5; /-> hL : L * (4 * Real.pi * root ^ 2) ≤ 2304;  h5 : 2304 ≤ root ^ 2 * ∫ (x : Space), gradSq φ x -/ linarith

lemma numbers (F : Facts) : upper < 0.660678154099567999156290…(135 characters) ∧ 0.660678154099567999156290…(135 characters) ≤ ((48 ^ 2 : ℕ) : ℝ) / (4 * Real.pi * root ^ 2) :=
  ⟨F.2.2.2.2.2.2.2.2.2.2.1, F.2.2.2.2.2.2.2.2.2.2.2.1⟩

end Cap
end

theorem main : Facts → Claim (0.660678154099567999156290145458399859553181766132592953444905461596392747892031988510467626521049899722391437254307577309926110099658994) ∧ ¬Claim (0.660678154099567999156290145458399859553181766132592953444905461596392747892031988510467626521049899722391437254307577309926110099670856) := fun F =>
  ⟨Cap.lower_bound F (Cap.numbers F).2 (by norm_num [Numerics.ell, Numerics.az, Numerics.lz]) (by norm_num [height])
    (by norm_num [Numerics.plate, Numerics.lz, height]),
  Cap.upper_bound F (Cap.numbers F).1 (by norm_num [Numerics.ell, Numerics.az, Numerics.lz, height])⟩
```
